# Energy of BH₃³⁺ in a planar arrangement: bounds proved in Lean

## Problem

I want rigorous lower and upper bounds on the ground-state energy of BH₃³⁺ in a planar arrangement, in hartree. It has 5 electrons, whose total spin is free. The Hamiltonian is the nonrelativistic Coulomb one, with fixed point nuclei, and the energy includes their repulsion. The Lean file below gives their positions in bohr.

## Result

The exact value is between -50.6692 and -23.9630. The bounds differ by 53% of the size of the lower one.

## The claim in Lean 4

```lean
import Mathlib

open MeasureTheory

abbrev Space := EuclideanSpace ℝ (Fin 3)

/-- `N` quantum particles: their masses, their potential energy, and a condition on their wave function. -/
structure Particles (N : ℕ) where
  mass : Fin N → ℝ
  potential : (Fin N → Space) → ℝ
  Allowed : ((Fin N → Space) → ℝ) → Prop

def Particles.IsState {N : ℕ} (S : Particles N) (ψ : (Fin N → Space) → ℝ) : Prop :=
  ContDiff ℝ (⊤ : ℕ∞) ψ ∧ HasCompactSupport ψ ∧ S.Allowed ψ ∧ ∫ x, ψ x ^ 2 = 1

noncomputable def kinetic {N : ℕ} (mass : Fin N → ℝ) (ψ : (Fin N → Space) → ℝ)
    (x : Fin N → Space) : ℝ :=
  ∑ i, ∑ k, fderiv ℝ ψ x (Pi.single i (EuclideanSpace.single k 1)) ^ 2 / (2 * mass i)

noncomputable def Particles.energy {N : ℕ} (S : Particles N) (ψ : (Fin N → Space) → ℝ) : ℝ :=
  ∫ x, (kinetic S.mass ψ x + S.potential x * ψ x ^ 2)

noncomputable def Particles.groundEnergy {N : ℕ} (S : Particles N) : ℝ :=
  sInf (S.energy '' {ψ | S.IsState ψ})

/-- The Pauli principle for electrons, of which the first `up` have spin up and the rest spin down. -/
def Pauli {N : ℕ} (up : ℕ) (ψ : (Fin N → Space) → ℝ) : Prop :=
  ∀ i j : Fin N, i ≠ j → (i.val < up ↔ j.val < up) → ∀ x, ψ (x ∘ Equiv.swap i j) = -ψ x

/-- The Coulomb energy of electrons at `x`, among nuclei given as (charge, position). -/
noncomputable def coulomb {N : ℕ} (nuclei : List (ℝ × Space)) (x : Fin N → Space) : ℝ :=
  ∑ i, ((∑ j ∈ Finset.Iio i, 1 / ‖x i - x j‖) - (nuclei.map fun n => n.1 / ‖x i - n.2‖).sum)

/-- The Coulomb repulsion of the nuclei, with each pair counted once. -/
noncomputable def nuclearRepulsion : List (ℝ × Space) → ℝ
  | [] => 0
  | n :: rest => (rest.map fun m => n.1 * m.1 / ‖n.2 - m.2‖).sum + nuclearRepulsion rest

/-- `N` electrons, `up` of them with spin up, among fixed nuclei. -/
noncomputable def molecule (N up : ℕ) (nuclei : List (ℝ × Space)) : Particles N where
  mass _ := 1
  potential x := coulomb nuclei x + nuclearRepulsion nuclei
  Allowed := Pauli up

/-- The same particles, with a further condition on their wave function. -/
def Particles.restrict {N : ℕ} (S : Particles N) (P : ((Fin N → Space) → ℝ) → Prop) : Particles N :=
  { S with Allowed := fun ψ => S.Allowed ψ ∧ P ψ }

/-- The same particles, with `V` added to their potential energy. -/
def Particles.perturb {N : ℕ} (S : Particles N) (V : (Fin N → Space) → ℝ) : Particles N :=
  { S with potential := fun x => S.potential x + V x }

/-- The energy levels, by the min-max principle. They are counted from 0, with multiplicity. -/
noncomputable def Particles.level {N : ℕ} (S : Particles N) (k : ℕ) : ℝ :=
  sInf {E | ∃ ψ : Fin (k + 1) → (Fin N → Space) → ℝ, ∀ c : Fin (k + 1) → ℝ, ∑ a, c a ^ 2 = 1 →
    S.IsState (∑ a, c a • ψ a) ∧ S.energy (∑ a, c a • ψ a) ≤ E}

noncomputable def mean {N : ℕ} (f ψ : (Fin N → Space) → ℝ) : ℝ :=
  ∫ x, f x * ψ x ^ 2

/-- The value of `A` in the ground state, or its least value if there are several: the lower limit of
`A ψ` as the energy of `ψ` tends to the lowest. -/
noncomputable def Particles.groundValue {N : ℕ} (S : Particles N) (A : ((Fin N → Space) → ℝ) → ℝ) : ℝ :=
  sSup {a | ∃ ε > 0, ∀ ψ, S.IsState ψ → S.energy ψ ≤ S.groundEnergy + ε → a ≤ A ψ}

noncomputable def nuclei : List (ℝ × Space) :=
  [(5, !₂[0.286, 0.973, 0]), (1, !₂[-1.444, 0.214, 0]), (1, !₂[-0.65, -1.747, 0]),
   (1, !₂[0.665, -3.333, 0])]

noncomputable def quantity : ℝ :=
  (molecule 5 3 nuclei).groundEnergy

def Claim (bound : ℝ) : Prop :=
  bound ≤ quantity
```

## Numerical facts

These assertions were checked in ball arithmetic. The proof assumes them, as the proposition `Facts` about exact real numbers, with their definitions in the namespace `Numerics`. A body of `...` stands for an array in the certificate.

```python
def ex(a:Nat)->Real: ...
def ce(a:Nat,k:Nat)->Real: ...
def co(a:Nat)->Real: ...
def ix(a:Nat,i:Nat)->Nat: ...
def sw(i:Nat,j:Nat,a:Nat)->Nat: ...
def pp(a:Nat)->Real:
    return max(ex(a),0.001)
def gg(p:Real,a:Real,x:Real)->Real:
    return sqrt(p/pi)*exp(-p*(x-a)**2)
def cc(a:Nat,b:Nat,k:Nat)->Real:
    return (pp(a)*ce(a,k)+pp(b)*ce(b,k))/(pp(a)+pp(b))
def red(p:Real,q:Real)->Real:
    return p*q/(p+q)
def cl(p:Real,d:Real)->Real:
    return 2*sqrt(p)/sqrt(pi)*boys(0,p*d)
@table(19,19)
def ov(a:Nat,b:Nat)->Real:
    return prod(gg(red(pp(a),pp(b)),ce(a,k),ce(b,k)) for k in range(3))
def ki(a:Nat,b:Nat,k:Nat)->Real:
    return 4*pp(a)*pp(b)*(1/(2*(pp(a)+pp(b)))+(cc(a,b,k)-ce(a,k))*(cc(a,b,k)-ce(b,k)))
def nu(a:Nat,b:Nat,x:Real,y:Real)->Real:
    return cl(pp(a)+pp(b),(cc(a,b,0)-x)**2+(cc(a,b,1)-y)**2+cc(a,b,2)**2)
@table(19,19)
def kt(a:Nat,b:Nat)->Real:
    return sum(ki(a,b,k)/2 for k in range(3))
@table(19,19)
def nt(a:Nat,b:Nat)->Real:
    return 5*nu(a,b,0.286,0.973)+nu(a,b,-1.444,0.214)+nu(a,b,-0.65,-1.747)+nu(a,b,0.665,-3.333)
@table(19,19,19,19)
def ee(a:Nat,b:Nat,c:Nat,d:Nat)->Real:
    return cl(red(pp(a)+pp(b),pp(c)+pp(d)),sum((cc(a,b,k)-cc(c,d,k))**2 for k in range(3)))
def ww(a:Nat,b:Nat)->Real:
    return co(a)*co(b)*prod(ov(ix(a,i),ix(b,i)) for i in range(5))
MM=8100
SS=sum(ww(a,b) for a in range(MM) for b in range(MM))
TT=sum(ww(a,b)*sum(kt(ix(a,i),ix(b,i)) for i in range(5)) for a in range(MM) for b in range(MM))
VV=sum(ww(a,b)*sum(sum(ee(ix(a,i),ix(b,i),ix(a,j),ix(b,j)) for j in range(i))-nt(ix(a,i),ix(b,i)) for i in range(5)) for a in range(MM) for b in range(MM))
assert all(i==j or (i<3 and 3<=j) or (j<3 and 3<=i) or all(sw(i,j,a)<MM and sw(i,j,sw(i,j,a))==a and co(sw(i,j,a))==-co(a) and all(ix(sw(i,j,a),l)==ix(a,j if l==i else i if l==j else l) for l in range(5)) for a in range(MM)) for i in range(5) for j in range(5))
assert 0<SS
assert show((TT+VV)/SS)<-30.7051
def mm(e:Real,r:Real)->Real:
    return r/sqrt(r**2+e)
def dd(e:Real,r:Real)->Real:
    return 2/sqrt(r**2+e)+e/sqrt(r**2+e)**3
aa=0.94621445
def cf(t:Nat)->Real:
    return -0.10951235 if t==0 else 0.65950752 if t==1 else -1.98288873 if t==2 else 2.75562296 if t==3 else 6.37745937 if t==4 else -60.22860134 if t==5 else 224.10398409 if t==6 else -460.72983430 if t==7 else 431.32831596 if t==8 else 0.00569950 if t==9 else -239.98653740 if t==10 else 0.00000118 if t==11 else 195.22079809 if t==12 else -89.88913653 if t==13 else 1.0
def de(t:Nat)->Real:
    return 0.24098189 if t==0 else 0.14720669 if t==1 else 0.11563852 if t==2 else 1.0
def RR(t:Nat)->Real:
    return sqrt(3.568981 if t==0 else 8.274496 if t==1 else 18.685277)
def ep(t:Nat)->Real:
    return 0.01*2.0**t
def gr(j:Nat)->Real:
    return (j/1000000)**4
def gap(t:Nat,l:Real,h:Real)->Real:
    return max(0,max(l-RR(t),RR(t)-h))
def fin(u:Real,d:Real,f:Real,a:Real,b:Real,c:Real)->Real:
    return 4*u-(d+dd(de(0),a)+dd(de(1),b)+dd(de(2),c)+(f+(1-mm(de(0),a))+(1-mm(de(1),b))+(1-mm(de(2),c)))**2)/2
def uu(r:Real)->Real:
    return max(aa-aa**2*r,-aa)
def cell(l:Real,h:Real)->Real:
    return fin(uu(h),sum(max(cf(t)*dd(ep(t),h),cf(t)*dd(ep(t),l)) for t in range(14)),abs(5-sum(cf(t)*mm(ep(t),l) for t in range(14)))+sum(abs(cf(t))*(mm(ep(t),h)-mm(ep(t),l)) for t in range(14)),gap(0,l,h),gap(1,l,h),gap(2,l,h))
def tail(l:Real)->Real:
    return fin(-aa,sum(max(cf(t)*0,cf(t)*dd(ep(t),l)) for t in range(14)),abs(5-sum(cf(t)*mm(ep(t),l) for t in range(14)))+sum(abs(cf(t))*(1-mm(ep(t),l)) for t in range(14)),max(0,l-RR(0)),max(0,l-RR(1)),max(0,l-RR(2)))
LL=-11.4822
assert all(LL<=cell(gr(j),gr(j+1)) for j in range(7000000))
assert LL<=tail(gr(7000000))
```

The certificate's arrays, by value or by size: ex: 19; ce: 19 × 3; co: 8100; ix: 8100 × 5; sw: 5 × 5 × 8100.

The calls to `show` printed:

```text
[-30.70534334443340131042929 +/- 1.39e-24]
```

## Proof

Comments that start with `-->` or `/->` are Lean's own output: what is new in the first goal and its hypotheses before the next tactic, apart from very long entries. In them, … is a subterm that hasn't changed since that goal or hypothesis was last shown.

```lean
open Numerics Real Filter Topology Finset
noncomputable section
abbrev X := Fin 5 → Space
section
variable {α : Type} [MeasureSpace α] {f g : α → ℝ} {a b : ℝ}
def Has (f : α → ℝ) (a : ℝ) := Integrable f ∧ ∫ x, f x = a
lemma Has.add (h : Has f a) (k : Has g b) : Has (fun x => f x+g x) (a+b) :=
 ⟨h.1.add k.1, by rw [integral_add h.1 k.1,h.2,k.2]⟩
lemma Has.sub (h : Has f a) (k : Has g b) : Has (fun x => f x-g x) (a-b) :=
 ⟨h.1.sub k.1, by rw [integral_sub h.1 k.1,h.2,k.2]⟩
lemma Has.mul (h : Has f a) (c : ℝ) : Has (fun x => c*f x) (c*a) :=
 ⟨h.1.const_mul c, by rw [integral_const_mul,h.2]⟩
lemma Has.to (h : Has f a) (k : ∀ x, f x=g x) (e : a=b) : Has g b := by
 rwa [← funext k,← e]
lemma Has.sum {ι : Type} (s : Finset ι) {f : ι → α → ℝ} {a : ι → ℝ} (h : ∀ i∈s, Has (f i) (a i)) : Has (fun x => ∑ i∈s,f i x) (∑ i∈s,a i) := …  -- left out, as it's much like another proof
lemma Has.pi [SigmaFinite (volume : Measure α)] {n} {f : Fin n → α → ℝ} {a : Fin n → ℝ} (h : ∀ i, Has (f i) (a i)) : Has (fun x : Fin n → α => ∏ i,f i (x i)) (∏ i,a i) := …  -- left out, as it's much like another proof
lemma Has.one [SigmaFinite (volume : Measure α)] {n} {f : Fin n → α → ℝ} (h : ∀ i, Has (f i) 1) (j) (k : Has (fun x => g x*f j x) a) : Has (fun x : Fin n → α => g (x j)*∏ i,f i (x i)) a := by
 refine (Has.pi (f:=fun i x => (if i=j then g x else 1)*f i x) (a:=fun i => if i=j then a else 1) fun i => ?_).to (fun x => by rw [prod_mul_distrib]; simp) (by simp)
 --> i : Fin n  ⊢ Has (fun x => (if i = j then g x else 1) * f i x) (if i = j then a else 1)
 by_cases e : i=j <;> simp [e,k,h]
lemma fub {α β : Type} [MeasurableSpace α] [MeasurableSpace β] {μ : Measure α} {ν : Measure β} [SFinite μ] [SFinite ν] {f : α × β → ℝ} {g : α → ℝ} (m : Measurable f) (p : ∀ x,0≤f x) (h : ∀ x,Integrable (fun y => f (x,y)) ν ∧ ∫ y,f (x,y) ∂ν=g x) (k : Integrable g μ) : Integrable f (μ.prod ν) := …  -- left out, as it's much like another proof
end
lemma Has.sp {f : (Fin 3 → ℝ) → ℝ} {a} (h : Has f a) : Has (fun x : Space => f x) a := by
 have m := PiLp.volume_preserving_ofLp (Fin 3)
 exact ⟨m.integrable_comp_of_integrable h.1,(m.integral_comp (MeasurableEquiv.toLp 2 _).symm.measurableEmbedding f).trans h.2⟩
section
variable {p q : ℝ}
lemma g0 (h : 0<p) (a) : Has (gg p a) 1 := by
 have : ∫ x,gg p a x=1 := by
  unfold gg
  --> ⊢ ∫ (x : ℝ), √(p / π) * rexp (-p * (x - a) ^ 2) = 1
  rw [integral_const_mul,integral_sub_right_eq_self (fun x => exp (-p*x^2)),integral_gaussian,← sqrt_mul (by positivity),sqrt_eq_one]; /-> ⊢ p / π * (π / p) = 1 -/ field_simp
 exact ⟨integrable_of_integral_eq_one this,this⟩
lemma g2 (h : 0<p) (c a b : ℝ) : Has (fun x => (x-a)*(x-b)*gg p c x) (1/(2*p)+(c-a)*(c-b)) := by
 have i0 := integrable_exp_neg_mul_sq h
 --> i0 : Integrable (fun x => rexp (-p * x ^ 2)) volume
 have i1 := integrable_mul_exp_neg_mul_sq h
 --> i1 : Integrable (fun x => x * rexp (-p * x ^ 2)) volume
 have i2 := integrable_rpow_mul_exp_neg_mul_sq h (s:=2) (by norm_num)
 --> i2 : Integrable (fun x => x ^ 2 * rexp (-p * x ^ 2)) volume
 let d := 2*c-a-b
 let f := fun x => (1-2*p*x*(x+d))*exp (-p*x^2)
 have i : Integrable f := (i0.sub ((i2.add (i1.const_mul d)).const_mul (2*p))).congr (.of_forall fun x => by simp [f]; /-> x : ℝ  ⊢ rexp (-(p * x ^ 2)) - 2 * p * (x ^ 2 * rexp (-(p * x ^ 2)) + d * (x * rexp (-(p * x ^ 2)))) = (1 - 2 * p * x * (x + d)) * rexp (-(p * x ^ 2)) -/ ring)
 have z : ∫ x,f x=0 := integral_eq_zero_of_hasDerivAt_of_integrable (f:=fun x => (x+d)*exp (-p*x^2)) (fun x => (((hasDerivAt_id' x).add_const d).mul ((hasDerivAt_pow 2 x).const_mul (-p)).exp).congr_deriv (by simp [f]; ring)) i ((i1.add (i0.const_mul d)).congr (.of_forall fun x => by simp; /-> x : ℝ  ⊢ x * rexp (-(p * x ^ 2)) + d * rexp (-(p * x ^ 2)) = (x + d) * rexp (-(p * x ^ 2)) -/ ring))
 have H : Has (fun x => f (x-c)) 0 := ⟨i.comp_sub_right c,by rw [integral_sub_right_eq_self,z]⟩
 refine (((g0 h c).mul (1/(2*p)+(c-a)*(c-b))).sub (H.mul (√(p/π)/(2*p)))).to (fun x => ?_) (by simp)
 --> x : ℝ
 --> ⊢ (1 / (2 * p) + (c - a) * (c - b)) * gg p c x - √(p / π) / (2 * p) * f (x - c) = (x - a) * (x - b) * gg p c x
 simp only [f,d,gg]; field_simp; /-> ⊢ 1 + 2 * p * (c - a) * (c - b) - (1 - 2 * p * (x - c) * (x - c + (2 * c - a - b))) = 2 * p * (x - a) * (x - b) -/ ring
lemma rp (h : 0<p) (k : 0<q) : 0<red p q := by unfold red; positivity
lemma gm (h : 0<p) (k : 0<q) (a b x) : gg p a x*gg q b x=gg (red p q) a b*gg (p+q) ((p*a+q*b)/(p+q)) x := by
 unfold gg red
 rw [mul_mul_mul_comm,mul_mul_mul_comm _ (exp _),← exp_add,← exp_add,← sqrt_mul (by positivity),← sqrt_mul (by positivity)]
 congr 2 <;> field_simp <;> ring
def G (p : ℝ) (a x : Space) := ∏ k,gg p (a k) (x k)
lemma Gp (p a x) : 0≤G p a x := by unfold G gg; /-> ⊢ 0 ≤ ∏ k, √(p / π) * rexp (-p * (x.ofLp k - a.ofLp k) ^ 2) -/ positivity
lemma Ge (p a x) : G p a x=√(p/π)^3*exp (-p*‖x-a‖^2) := by
 simp [G,gg,prod_mul_distrib,EuclideanSpace.norm_sq_eq,mul_sum,← exp_sum]
lemma Gs (p a x) : G p a x=G p x a := by rw [Ge,Ge,norm_sub_rev]
lemma G0 (h : 0<p) (a) : Has (G p a) 1 := (Has.pi fun k => g0 h (a k)).sp.to (fun _ => rfl) (by simp)
lemma GG (h : 0<p) (k : 0<q) (a b) : Has (fun x => G p a x*G q b x) (G (red p q) a b) :=
 (Has.pi fun i => (g0 (add_pos h k) ((p*a i+q*b i)/(p+q))).mul (gg (red p q) (a i) (b i))).sp.to (fun x => by simp only [G,← prod_mul_distrib,gm h k]) (by simp [G])
lemma rad (h : 0<p) (d : ℝ) : ∫ t in Set.Ioi (0:ℝ), (√π/t)^3*(√(red (t^2) p/π)^3*exp (-red (t^2) p*d))=√p*boys 0 (p*d) := by
 let f := fun t : ℝ => t/√(t^2+p)
 have D (t) : HasDerivAt f (p/√(t^2+p)^3) t := by
  refine ((hasDerivAt_id' t).div (((hasDerivAt_pow 2 t).add_const p).sqrt (by positivity)) (by positivity)).congr_deriv ?_
  --> ⊢ (1 * √(t ^ 2 + p) - t * (↑2 * t ^ (2 - 1) / (2 * √(t ^ 2 + p)))) / √(t ^ 2 + p) ^ 2 = p / √(t ^ 2 + p) ^ 3
  have := sq_sqrt (show 0≤t^2+p by positivity)
  --> this : √(t ^ 2 + p) ^ 2 = t ^ 2 + p
  field_simp; simp; /-> ⊢ √(t ^ 2 + p) ^ 2 * 2 - t * 2 * t = p * 2 -/ nlinarith
 have I : f '' Set.Ioi 0=Set.Ioo 0 1 := by
  ext u; constructor
  --> u : ℝ  ⊢ u ∈ f '' Set.Ioi 0 → u ∈ Set.Ioo 0 1
  · rintro ⟨t,(ht : 0<t),rfl⟩
    --> t : ℝ;  ht : 0 < t  ⊢ f t ∈ Set.Ioo 0 1
    exact ⟨by positivity,(div_lt_one (by positivity)).2 (lt_sqrt_of_sq_lt (by linarith))⟩
  --> u : ℝ  ⊢ u ∈ Set.Ioo 0 1 → u ∈ f '' Set.Ioi 0
  · rintro ⟨a,b⟩
    --> a : 0 < u;  b : u < 1
    have w : 0<1-u^2 := by nlinarith
    refine ⟨u*√(p/(1-u^2)),Set.mem_Ioi.2 (by positivity),?_⟩
    --> ⊢ f (u * √(p / (1 - u ^ 2))) = u
    have : (u*√(p/(1-u^2)))^2+p=p/(1-u^2) := by rw [mul_pow,sq_sqrt (by positivity)]; field_simp; /-> ⊢ u ^ 2 + (1 - u ^ 2) = 1 -/ ring
    simp only [f,this]; /-> ⊢ u * √(p / (1 - u ^ 2)) / √(p / (1 - u ^ 2)) = u -/ field_simp
 rw [boys,intervalIntegral.integral_of_le zero_le_one,integral_Ioc_eq_integral_Ioo,← I,integral_image_eq_integral_abs_deriv_smul measurableSet_Ioi (fun t _ => (D t).hasDerivWithinAt) (strictMono_of_hasDerivAt_pos D fun t => by positivity).injective.injOn,← integral_const_mul]
 --> ⊢ … = ∫ (a : ℝ) in Set.Ioi 0, √p * |p / √(a ^ 2 + p) ^ 3| • (f a ^ (2 * 0) * rexp (-(p * d) * f a ^ 2))
 refine setIntegral_congr_fun measurableSet_Ioi fun t (ht : 0<t) => ?_
 --> t : ℝ;  ht : 0 < t  ⊢ … = √p * |p / √(t ^ 2 + p) ^ 3| • (f t ^ (2 * 0) * rexp (-(p * d) * f t ^ 2))
 have : -(p*d)*f t^2= -red (t^2) p*d := by simp only [f,red,div_pow]; rw [sq_sqrt (by positivity)]; /-> ⊢ -(p * d) * (t ^ 2 / (t ^ 2 + p)) = -(t ^ 2 * p / (t ^ 2 + p)) * d -/ ring
 simp only [this,smul_eq_mul,mul_zero,pow_zero]
 --> ⊢ … = √p * (|p / √(t ^ 2 + p) ^ 3| * (1 * rexp (-red (t ^ 2) p * d)))
 rw [abs_of_pos (by positivity),red,sqrt_div (by positivity),sqrt_div (by positivity),sqrt_mul (by positivity),sqrt_sq ht.le]
 --> ⊢ (√π / t) ^ 3 * ((t * √p / √(t ^ 2 + p) / √π) ^ 3 * rexp (-(t ^ 2 * p / (t ^ 2 + p)) * d)) = √p * (p / √(t ^ 2 + p) ^ 3 * (1 * rexp (-(t ^ 2 * p / (t ^ 2 + p)) * d)))
 field_simp; /-> ⊢ √p ^ 2 = p -/ exact sq_sqrt h.le
lemma coul (h : 0<p) (d : ℝ) {r w : X → ℝ} (mr : Measurable r) (mw : Measurable w) (pr : ∀ x,0≤r x) (pw : ∀ x,0≤w x)
 (H : ∀ q>0,Has (fun x => √(q/π)^3*exp (-q*r x^2)*w x) (√(red q p/π)^3*exp (-red q p*d))) : Has (fun x => 1/r x*w x) (cl p d) := by
 have B : 0<boys 0 (p*d) := intervalIntegral.intervalIntegral_pos_of_pos (Continuous.intervalIntegrable (by fun_prop) _ _) (fun x => by simp [exp_pos]) one_pos
 have K (t : ℝ) (ht : 0<t) := ((H (t^2) (by positivity)).mul ((√π/t)^3)).to (g:=fun x => exp (-r x^2*t^2)*w x) (fun x => by rw [sqrt_div (by positivity),sqrt_sq ht.le]; field_simp) rfl
 --> K : ∀ (t : ℝ), 0 < t → Has (fun x => rexp (-r x ^ 2 * t ^ 2) * w x) ((√π / t) ^ 3 * (√(red (t ^ 2) p / π) ^ 3 * rexp (-red (t ^ 2) p * d)))
 have E := (setIntegral_congr_fun (μ:=volume) measurableSet_Ioi fun t ht => (K t ht).2).trans (rad h d)
 --> E : ∫ (x : ℝ) in Set.Ioi 0, ∫ (x_1 : X), (fun x_2 => rexp (-r x_2 ^ 2 * x ^ 2) * w x_2) x_1 = √p * boys 0 (p * d)
 have I : Integrable (Function.uncurry fun (t:ℝ) x => exp (-r x^2*t^2)*w x) ((volume.restrict (Set.Ioi 0)).prod volume) := by
  refine (integrable_prod_iff (Measurable.aestronglyMeasurable (by fun_prop))).2 ⟨ae_restrict_of_forall_mem measurableSet_Ioi fun t ht => (K t ht).1,?_⟩
  --> ⊢ Integrable (fun x => ∫ (y : X), ‖Function.uncurry (fun t x => rexp (-r x ^ 2 * t ^ 2) * w x) (x, y)‖) (volume.restrict (Set.Ioi 0))
  simp only [Function.uncurry,norm_of_nonneg (mul_nonneg (exp_nonneg _) (pw _))]
  --> ⊢ Integrable (fun x => ∫ (y : X), rexp (-r y ^ 2 * x ^ 2) * w y) (volume.restrict (Set.Ioi 0))
  exact .of_integral_ne_zero (by rw [E]; /-> ⊢ √p * boys 0 (p * d) ≠ 0 -/ positivity)
 rw [integral_integral_swap I] at E
 --> E : ∫ (y : X), ∫ (x : ℝ) in Set.Ioi 0, rexp (-r y ^ 2 * x ^ 2) * w y = √p * boys 0 (p * d)
 refine (Has.mul ⟨I.integral_prod_right,E⟩ (2/√π)).to (fun x => ?_) (by unfold cl; /-> ⊢ 2 / √π * (√p * boys 0 (p * d)) = 2 * √p / √π * boys 0 (p * d) -/ ring)
 --> x : X
 --> ⊢ 2 / √π * ∫ (x_1 : ℝ) in Set.Ioi 0, Function.uncurry (fun t x => rexp (-r x ^ 2 * t ^ 2) * w x) (x_1, x) = 1 / r x * w x
 simp only [Function.uncurry]
 --> ⊢ 2 / √π * ∫ (x_1 : ℝ) in Set.Ioi 0, rexp (-r x ^ 2 * x_1 ^ 2) * w x = 1 / r x * w x
 rw [integral_mul_const,integral_gaussian_Ioi,sqrt_div pi_pos.le,sqrt_sq (pr x)]; /-> ⊢ 2 / √π * (√π / r x / 2 * w x) = 1 / r x * w x -/ field_simp
end
section
variable {p : Fin 5 → ℝ} (h : ∀ i,0<p i) (A : X)
include h
lemma cn (i c) : Has (fun x : X => 1/‖x i-c‖*∏ l,G (p l) (A l) (x l)) (cl (p i) (‖A i-c‖^2)) := by
 refine coul (h i) _ (by fun_prop) (by unfold G gg; fun_prop) (fun _ => norm_nonneg _) (fun _ => prod_nonneg fun _ _ => Gp ..) fun q k => ?_
 --> q : ℝ;  k : q > 0
 --> ⊢ Has (fun x => √(q / π) ^ 3 * rexp (-q * ‖x i - c‖ ^ 2) * ∏ l, G (p l) (A l) (x l)) (√(red q (p i) / π) ^ 3 * rexp (-red q (p i) * ‖A i - c‖ ^ 2))
 simp only [← Ge]
 --> ⊢ Has (fun x => G q c (x i) * ∏ l, G (p l) (A l) (x l)) (G (red q (p i)) c (A i))
 exact Has.one (fun l => G0 (h l) (A l)) i (GG k (h i) c _)
lemma cee (i j) (n : j≠i) : Has (fun x : X => 1/‖x i-x j‖*∏ l,G (p l) (A l) (x l)) (cl (red (p i) (p j)) (‖A i-A j‖^2)) := by
 refine coul (rp (h i) (h j)) _ (by fun_prop) (by unfold G gg; fun_prop) (fun _ => norm_nonneg _) (fun _ => prod_nonneg fun _ _ => Gp ..) fun q k => ?_
 --> q : ℝ;  k : q > 0
 --> ⊢ Has (fun x => √(q / π) ^ 3 * rexp (-q * ‖x i - x j‖ ^ 2) * ∏ l, G (p l) (A l) (x l)) (√(red q (red (p i) (p j)) / π) ^ 3 * rexp (-red q (red (p i) (p j)) * ‖A i - A j‖ ^ 2))
 have e : red q (red (p i) (p j))=red (red q (p j)) (p i) := by
  have := h i; have := h j; unfold red; field_simp; /-> this✝ : 0 < p i;  this : 0 < p j  ⊢ q * p j + p i * (q + p j) = q * (p i + p j) + p i * p j -/ ring
 simp only [← Ge,e]
 --> ⊢ Has (fun x => G q (x j) (x i) * ∏ l, G (p l) (A l) (x l)) (G (red (red q (p j)) (p i)) (A j) (A i))
 have O := GG (rp k (h j)) (h i) (A j) (A i)
 --> O : Has (fun x => G (red q (p j)) (A j) x * G (p i) (A i) x) (G (red (red q (p j)) (p i)) (A j) (A i))
 obtain ⟨j,rfl⟩ := Fin.exists_succAbove_eq n
 --> j : Fin 4;  n : i.succAbove j ≠ i
 --> e : red q (red (p i) (p (i.succAbove j))) = red (red q (p (i.succAbove j))) (p i)
 --> O : Has (fun x => G (red q (p (i.succAbove j))) (A (i.succAbove j)) x * G (p i) (A i) x) (G (red (red q (p (i.succAbove j))) (p i)) (A (i.succAbove j)) (A i))
 --> ⊢ Has (fun x => G q (x (i.succAbove j)) (x i) * ∏ l, G (p l) (A l) (x l)) (G (red (red q (p (i.succAbove j))) (p i)) (A (i.succAbove j)) (A i))
 let f := fun z : Space × (Fin 4 → Space) => G (p i) (A i) z.1*(G q z.1 (z.2 j)*∏ l,G (p (i.succAbove l)) (A (i.succAbove l)) (z.2 l))
 have K (y) : Has (fun z => f (y,z)) (G (red q (p (i.succAbove j))) (A (i.succAbove j)) y*G (p i) (A i) y) :=
  ((Has.one (fun l => G0 (h (i.succAbove l)) (A (i.succAbove l))) j (GG k (h _) y _)).mul (G (p i) (A i) y)).to (fun _ => rfl) (by rw [mul_comm,Gs])
 have I : Integrable f (volume.prod volume) := fub (by unfold f G gg; fun_prop) (fun _ => by unfold f G gg; positivity) K O.1
 have E := integral_prod f I
 --> E : ∫ (z : Space × (Fin 4 → Space)), f z ∂volume.prod volume = ∫ (x : Space), ∫ (y : Fin 4 → Space), f (x, y) ∂volume ∂volume
 simp only [fun y => (K y).2,O.2] at E
 --> E : … = G (red (red q (p (i.succAbove j))) (p i)) (A (i.succAbove j)) (A i)
 have m := volume_preserving_piFinSuccAbove (fun _ : Fin 5 => Space) i
 --> m : MeasurePreserving (⇑(MeasurableEquiv.piFinSuccAbove (fun x => Space) i)) volume volume
 refine Has.to ⟨m.integrable_comp_of_integrable I,(m.integral_comp' f).trans E⟩ (fun x => ?_) rfl
 --> x : X  ⊢ (f ∘ ⇑(MeasurableEquiv.piFinSuccAbove (fun x => Space) i)) x = …
 rw [Fin.prod_univ_succAbove _ i,mul_left_comm,Gs q]; /-> ⊢ … = G (p i) (A i) (x i) * (G q (x i) (x (i.succAbove j)) * ∏ i_1, G (p (i.succAbove i_1)) (A (i.succAbove i_1)) (x (i.succAbove i_1))) -/ rfl
end
def ev (i : Fin 5) (k : Fin 3) : X := Pi.single i (EuclideanSpace.single k 1)
def ph (a : ℕ) (x : X) := ∏ i : Fin 5,∏ k : Fin 3,gg (pp (ix a i)) (ce (ix a i) k) (x i k)
@[fun_prop] lemma cdx {n} (i k) : ContDiff ℝ n (fun x : X => x i k) := by fun_prop
@[fun_prop] lemma phs {n} (a) : ContDiff ℝ n (ph a) := by unfold ph gg; /-> ⊢ ContDiff ℝ n fun x => ∏ i, ∏ k, √(pp (ix a ↑i) / π) * rexp (-pp (ix a ↑i) * ((x i).ofLp k - ce (ix a ↑i) ↑k) ^ 2) -/ fun_prop
lemma phd (a) : Differentiable ℝ (ph a) := (phs (n:=1) a).differentiable one_ne_zero
lemma dph (a x i k) : fderiv ℝ (ph a) x (ev i k)= -2*pp (ix a i)*(x i k-ce (ix a i) k)*ph a x := by
 have E (x : X) : ph a x=(∏ i : Fin 5,∏ k : Fin 3,√(pp (ix a i)/π))*exp (∑ i : Fin 5,∑ k : Fin 3,-pp (ix a i)*(x i k-ce (ix a i) k)^2) := by simp only [ph,gg,prod_mul_distrib,exp_sum]
 refine ((phd a x).hasFDerivAt.hasLineDerivAt _).unique ?_
 --> ⊢ HasLineDerivAt ℝ (ph a) (-2 * pp (ix a ↑i) * ((x i).ofLp k - ce (ix a ↑i) ↑k) * ph a x) x (ev i k)
 simp only [HasLineDerivAt,E]
 --> ⊢ HasDerivAt (fun t => (∏ i, ∏ k, √(pp (ix a ↑i) / π)) * rexp (∑ x_1, ∑ x_2, -pp (ix a ↑x_1) * (((x + t • ev i k) x_1).ofLp x_2 - ce (ix a ↑x_1) ↑x_2) ^ 2)) (… * ((∏ i, ∏ k, √(pp (ix a ↑i) / π)) * rexp (∑ x_1, ∑ x_2, -pp (ix a ↑x_1) * ((x x_1).ofLp x_2 - ce (ix a ↑x_1) ↑x_2) ^ 2))) 0
 refine ((HasDerivAt.fun_sum (u:=univ) fun (j : Fin 5) _ => HasDerivAt.fun_sum (u:=univ) fun (l : Fin 3) _ => (((((hasDerivAt_id' (0:ℝ)).mul_const (ev i k j l)).const_add (x j l)).sub_const (ce (ix a j) l)).fun_pow 2).const_mul (-pp (ix a j))).exp.const_mul _).congr_deriv ?_
 --> ⊢ (∏ i, ∏ k, √(pp (ix a ↑i) / π)) * (rexp (∑ i_1, ∑ i_2, -pp (ix a ↑i_1) * ((x i_1).ofLp i_2 + 0 * (ev i k i_1).ofLp i_2 - ce (ix a ↑i_1) ↑i_2) ^ 2) * ∑ i_1, ∑ i_2, -pp (ix a ↑i_1) * (↑2 * ((x i_1).ofLp i_2 + 0 * (ev i k i_1).ofLp i_2 - ce (ix a ↑i_1) ↑i_2) ^ (2 - 1) * (1 * (ev i k i_1).ofLp i_2))) = … * …
 have e (j l) : ev i k j l=if l=k then if j=i then 1 else 0 else 0 := by by_cases h : j=i <;> simp [ev,h]
 simp [e]; /-> ⊢ (∏ x, √(pp (ix a ↑x) / π) ^ 3) * (rexp (-∑ x_1, ∑ x_2, pp (ix a ↑x_1) * …) * (pp (ix a ↑i) * (2 * ((x i).ofLp k - ce (ix a ↑i) ↑k)))) = 2 * pp (ix a ↑i) * ((x i).ofLp k - ce (ix a ↑i) ↑k) * ((∏ x, √(pp (ix a ↑x) / π) ^ 3) * rexp (-∑ x_1, ∑ x_2, pp (ix a ↑x_1) * ((x x_1).ofLp x_2 - ce (ix a ↑x_1) ↑x_2) ^ 2)) -/ ring
lemma ppp (a) : 0<pp a := lt_max_of_lt_right (by norm_num)
def CC (a b : ℕ) : X := fun i => WithLp.toLp 2 fun k => cc (ix a i) (ix b i) k
lemma P2 (a b) (i : Fin 5) : 0<pp (ix a i)+pp (ix b i) := add_pos (ppp _) (ppp _)
def rho (a b) (x : X) := ∏ i : Fin 5,G (pp (ix a i)+pp (ix b i)) (CC a b i) (x i)
lemma phm (a b x) : ww a b*rho a b x=co a*ph a x*(co b*ph b x) := by
 rw [mul_mul_mul_comm,ww,mul_assoc]; congr 1
 --> ⊢ (∏ i ∈ range 5, ov (ix a i) (ix b i)) * rho a b x = ph a x * ph b x
 simp only [ph,rho,ov,G,Finset.prod_range,← prod_mul_distrib,gm (ppp _) (ppp _)]; rfl
def Ps (x : X) := ∑ a∈range MM,co a*ph a x
lemma dbl {f : ℕ → ℕ → X → ℝ} {v : ℕ → ℕ → ℝ} (h : ∀ a b,Has (f a b) (v a b)) : Has (fun x => ∑ a∈range MM,∑ b∈range MM,ww a b*f a b x) (∑ a∈range MM,∑ b∈range MM,ww a b*v a b) := Has.sum _ fun a _ => Has.sum _ fun b _ => (h a b).mul _
lemma Ps2 (x) : Ps x^2=∑ a∈range MM,∑ b∈range MM,ww a b*rho a b x := by simp only [phm,Ps,sq,sum_mul_sum]
lemma hS : Has (fun x => Ps x^2) SS :=
 (dbl fun a b => Has.pi fun i => G0 (P2 a b i) (CC a b i)).to (fun x => (Ps2 x).symm) (by simp [SS])
lemma hV : Has (fun x => coulomb nuclei x*Ps x^2) VV := by
 refine Has.to (a:=VV) (dbl (f:=fun a b x => coulomb nuclei x*rho a b x) fun a b => ?_) (fun x => by simp only [Ps2,mul_sum,mul_left_comm]) rfl
 --> a b : ℕ
 --> ⊢ Has (fun x => coulomb nuclei x * rho a b x) (∑ i ∈ range 5, (∑ j ∈ range i, ee (ix a i) (ix b i) (ix a j) (ix b j) - nt (ix a i) (ix b i)))
 simp only [coulomb,sum_mul]; rw [Finset.sum_range]
 --> ⊢ Has (fun x => ∑ i, (∑ j < i, 1 / ‖x i - x j‖ - (List.map (fun n => n.1 / ‖x i - n.2‖) nuclei).sum) * rho a b x) (∑ i, (∑ j ∈ range ↑i, ee (ix a ↑i) (ix b ↑i) (ix a j) (ix b j) - nt (ix a ↑i) (ix b ↑i)))
 refine Has.sum _ fun i _ => ?_
 --> i : Fin 5;  x✝ : i ∈ univ  ⊢ Has (fun x => …) …
 have c := cn (P2 a b) (CC a b) i
 --> c : ∀ (c : Space), Has (fun x => 1 / ‖x i - c‖ * ∏ l, G (pp (ix a ↑l) + pp (ix b ↑l)) (CC a b l) (x l)) (cl (pp (ix a ↑i) + pp (ix b ↑i)) (‖CC a b i - c‖ ^ 2))
 refine ((Has.sum (Iio i) fun j m => cee (P2 a b) (CC a b) i j (mem_Iio.1 m).ne).sub (((((c !₂[0.286,0.973,0]).mul 5).add (c !₂[-1.444,0.214,0])).add (c !₂[-0.65,-1.747,0])).add (c !₂[0.665,-3.333,0]))).to (fun x => ?_) ?_
 --> x : X  ⊢ (long)
 · simp [nuclei,rho,← sum_mul]; ring
 · rw [← Nat.Iio_eq_range,← Fin.map_valEmbedding_Iio,sum_map]
   simp [ee,nt,nu,CC,EuclideanSpace.norm_sq_eq,Fin.sum_univ_three,sum_range_succ]
lemma hD (i : Fin 5) (k : Fin 3) : Has (fun x => fderiv ℝ Ps x (ev i k)^2) (∑ a∈range MM,∑ b∈range MM,ww a b*ki (ix a i) (ix b i) k) := by
 refine (dbl fun a b => (Has.one (fun l => G0 (P2 a b l) (CC a b l)) i (g:=fun y : Space => (y k-ce (ix a i) k)*(y k-ce (ix b i) k)) (Has.one (fun l => g0 (P2 a b i) (CC a b i l)) k (g2 (P2 a b i) _ (ce (ix a i) k) (ce (ix b i) k))).sp).mul (4*pp (ix a i)*pp (ix b i))).to (fun x => ?_) rfl
 --> x : X
 --> ⊢ ∑ a ∈ range MM, ∑ b ∈ range MM, ww a b * (4 * pp (ix a ↑i) * pp (ix b ↑i) * (((x i).ofLp k - ce (ix a ↑i) ↑k) * ((x i).ofLp k - ce (ix b ↑i) ↑k) * ∏ i, G (pp (ix a ↑i) + pp (ix b ↑i)) (CC a b i) (x i))) = (fderiv ℝ Ps x) (ev i k) ^ 2
 have D : HasFDerivAt Ps _ x := HasFDerivAt.fun_sum (u:=range MM) fun a _ => (phd a x).hasFDerivAt.const_mul (co a)
 --> D : HasFDerivAt Ps (∑ i ∈ range MM, co i • fderiv ℝ (ph i) x) x
 rw [D.fderiv,ContinuousLinearMap.sum_apply,sq,sum_mul_sum]
 --> ⊢ … = ∑ i_1 ∈ range MM, ∑ j ∈ range MM, (co i_1 • fderiv ℝ (ph i_1) x) (ev i k) * (co j • fderiv ℝ (ph j) x) (ev i k)
 refine sum_congr rfl fun a _ => sum_congr rfl fun b _ => ?_
 --> a : ℕ;  x✝¹ : a ∈ range MM;  b : ℕ;  x✝ : b ∈ range MM
 --> ⊢ … = (co a • fderiv ℝ (ph a) x) (ev i k) * (co b • fderiv ℝ (ph b) x) (ev i k)
 have := phm a b x
 --> this : ww a b * rho a b x = co a * ph a x * (co b * ph b x)
 simp only [rho,ContinuousLinearMap.smul_apply,dph,smul_eq_mul] at this ⊢
 --> this : ww a b * ∏ i, G (pp (ix a ↑i) + pp (ix b ↑i)) (CC a b i) (x i) = co a * ph a x * (co b * ph b x)
 --> ⊢ … = co a * (-2 * pp (ix a ↑i) * ((x i).ofLp k - ce (ix a ↑i) ↑k) * ph a x) * (co b * (-2 * pp (ix b ↑i) * ((x i).ofLp k - ce (ix b ↑i) ↑k) * ph b x))
 linear_combination 4*pp (ix a i)*pp (ix b i)*(x i k-ce (ix a i) k)*(x i k-ce (ix b i) k)*this
def bu : ContDiffBump (0:Space) := ⟨1,2,one_pos,one_lt_two⟩
def ch (x : X) := ∏ i,bu (x i)
lemma chs : ContDiff ℝ (⊤:ℕ∞) ch := contDiff_prod fun i _ => bu.contDiff.comp (by fun_prop)
lemma chc : HasCompactSupport ch := by
 refine .intro (isCompact_univ_pi fun _ => bu.hasCompactSupport) fun x h => ?_
 --> x : X;  h : x ∉ Set.univ.pi fun x => tsupport ↑bu  ⊢ ch x = 0
 obtain ⟨i,h⟩ := not_forall.1 (mt Set.mem_univ_pi.2 h)
 --> i : Fin 5;  h : x i ∉ tsupport ↑bu
 exact prod_eq_zero (mem_univ i) (image_eq_zero_of_notMem_tsupport h)
lemma ch0 : ch 0=1 := prod_eq_one fun _ _ => bu.one_of_mem_closedBall (by simp [bu])
lemma dom {u v f : X → ℝ} (a : Continuous u) (b : Continuous v) (s : HasCompactSupport u) (I : Integrable f) : ∃ F : ℝ → ℝ,Continuous F ∧ ∀ t,Has (fun x => u (t • x)*v (t • x)*f x) (F t) := by
 obtain ⟨C,h⟩ := (a.mul b).bounded_above_of_compact_support s.mul_right
 --> C : ℝ;  h : ∀ (x : X), ‖(u * v) x‖ ≤ C
 have J (t : ℝ) : Integrable fun x => u (t • x)*v (t • x)*f x := I.bdd_mul (Continuous.aestronglyMeasurable (by fun_prop)) (.of_forall fun x => h (t • x))
 refine ⟨_,?_,fun t => ⟨J t,rfl⟩⟩
 --> ⊢ Continuous fun t => ∫ (x : X), (fun x => u (t • x) * v (t • x) * f x) x
 exact continuous_of_dominated (fun t => (J t).1) (fun t => .of_forall fun x => by rw [norm_mul]; exact mul_le_mul_of_nonneg_right (h _) (norm_nonneg _)) (I.norm.const_mul C) (.of_forall fun x => by fun_prop)
lemma Pss : ContDiff ℝ (⊤:ℕ∞) Ps := by unfold Ps; fun_prop
def cut (t : ℝ) (x : X) := ch (t • x)*Ps x
lemma cut0 : cut 0=Ps := by ext; /-> x✝ : X  ⊢ cut 0 x✝ = Ps x✝ -/ simp [cut,ch0]
lemma cuts (t) : ContDiff ℝ (⊤:ℕ∞) (cut t) := (chs.comp (by fun_prop)).mul Pss
lemma cutV {V : X → ℝ} {a} (h : Has (fun x => V x*Ps x^2) a) : ∃ F : ℝ → ℝ,Continuous F ∧ ∀ t,Has (fun x => V x*cut t x^2) (F t) := by
 obtain ⟨F,c,H⟩ := dom chs.continuous chs.continuous chc h.1
 --> F : ℝ → ℝ;  c : Continuous F
 --> H : ∀ (t : ℝ), Has (fun x => ch (t • x) * ch (t • x) * (V x * Ps x ^ 2)) (F t)
 exact ⟨F,c,fun t => (H t).to (fun x => by unfold cut; ring) rfl⟩
lemma dco {f : X → ℝ} (h : ContDiff ℝ (⊤:ℕ∞) f) (v) : Continuous fun x => fderiv ℝ f x v := (h.continuous_fderiv (by simp)).clm_apply continuous_const
lemma cutD (i k) : ∃ F : ℝ → ℝ,Continuous F ∧ ∀ t,Has (fun x => fderiv ℝ (cut t) x (ev i k)^2) (F t) := by
 have c := chs.continuous
 --> c : Continuous ch
 have d := dco chs (ev i k)
 --> d : Continuous fun x => (fderiv ℝ ch x) (ev i k)
 obtain ⟨A,_,a⟩ := dom c c chc (hD i k).1
 --> A : ℝ → ℝ;  left✝ : Continuous A
 --> a : ∀ (t : ℝ), Has (fun x => ch (t • x) * ch (t • x) * (fderiv ℝ Ps x) (ev i k) ^ 2) (A t)
 obtain ⟨B,_,b⟩ := dom d d (chc.fderiv_apply ℝ _) hS.1
 --> B : ℝ → ℝ;  left✝ : Continuous B
 --> b : ∀ (t : ℝ), Has (fun x => (fderiv ℝ ch (t • x)) (ev i k) * (fderiv ℝ ch (t • x)) (ev i k) * Ps x ^ 2) (B t)
 obtain ⟨E,_,e⟩ := dom c d chc (((memLp_two_iff_integrable_sq Pss.continuous.aestronglyMeasurable).2 hS.1).integrable_mul ((memLp_two_iff_integrable_sq (dco Pss _).aestronglyMeasurable).2 (hD i k).1))
 --> E : ℝ → ℝ;  left✝ : Continuous E
 --> e : ∀ (t : ℝ), Has (fun x => ch (t • x) * (fderiv ℝ ch (t • x)) (ev i k) * (Ps * fun x => (fderiv ℝ Ps x) (ev i k)) x) (E t)
 refine ⟨fun t => A t+t^2*B t+2*t*E t,by fun_prop,fun t => (((a t).add ((b t).mul (t^2))).add ((e t).mul (2*t))).to (fun x => ?_) rfl⟩
 --> t : ℝ;  x : X
 --> ⊢ ch (t • x) * ch (t • x) * (fderiv ℝ Ps x) (ev i k) ^ 2 + t ^ 2 * ((fderiv ℝ ch (t • x)) (ev i k) * (fderiv ℝ ch (t • x)) (ev i k) * Ps x ^ 2) + 2 * t * (ch (t • x) * (fderiv ℝ ch (t • x)) (ev i k) * (Ps * fun x => (fderiv ℝ Ps x) (ev i k)) x) = (fderiv ℝ (cut t) x) (ev i k) ^ 2
 have D : HasFDerivAt (cut t) _ x := ((chs.differentiable (by simp) _).hasFDerivAt.comp x ((hasFDerivAt_id x).const_smul t)).mul (Pss.differentiable (by simp) x).hasFDerivAt
 --> D : HasFDerivAt (cut t) ((ch ∘ (t • id)) x • fderiv ℝ Ps x + Ps x • fderiv ℝ ch ((t • id) x) ∘SL (t • ContinuousLinearMap.id ℝ X)) x
 rw [D.fderiv]; simp; /-> ⊢ … + 2 * t * (… * (Ps x * (fderiv ℝ Ps x) (ev i k))) = (ch (t • x) * (fderiv ℝ Ps x) (ev i k) + Ps x * (t * (fderiv ℝ ch (t • x)) (ev i k))) ^ 2 -/ ring
lemma upper {U} (P : Pauli 3 Ps) (s0 : 0<SS) (u : (TT+VV)/SS<U) : ∃ f,(molecule 5 3 nuclei).IsState f ∧ (molecule 5 3 nuclei).energy f<U+nuclearRepulsion nuclei := by
 obtain ⟨S,cs,s⟩ := cutV (V:=fun _ => 1) (a:=SS) (by simpa using hS)
 --> S : ℝ → ℝ;  cs : Continuous S;  s : ∀ (t : ℝ), Has (fun x => 1 * cut t x ^ 2) (S t)
 obtain ⟨V,cv,v⟩ := cutV hV
 --> V : ℝ → ℝ;  cv : Continuous V;  v : ∀ (t : ℝ), Has (fun x => coulomb nuclei x * cut t x ^ 2) (V t)
 choose D cd d using cutD
 --> D : Fin 5 → Fin 3 → ℝ → ℝ;  cd : ∀ (i : Fin 5) (k : Fin 3), Continuous (D i k)
 --> d : ∀ (i : Fin 5) (k : Fin 3) (t : ℝ), Has (fun x => (fderiv ℝ (cut t) x) (ev i k) ^ 2) (D i k t)
 have es : S 0=SS := by rw [← (s 0).2]; /-> ⊢ ∫ (x : X), (fun x => 1 * cut 0 x ^ 2) x = SS -/ simpa [cut0] using hS.2
 have e2 : V 0=VV := by rw [← (v 0).2,cut0,hV.2]
 have e3 : ∑ i,∑ k,1/2*D i k 0=TT := by
  simp only [← fun i k => (d i k 0).2,cut0,fun i k => (hD i k).2,TT,kt,mul_sum,Finset.sum_range (n:=5),Finset.sum_range (n:=3)]
  --> ⊢ ∑ x, ∑ x_1, ∑ x_2 ∈ range MM, ∑ i ∈ range MM, 1 / 2 * (ww x_2 i * ki (ix x_2 ↑x) (ix i ↑x) ↑x_1) = ∑ x ∈ range MM, ∑ x_1 ∈ range MM, ∑ x_2, ∑ i, ww x x_1 * (ki (ix x ↑x_2) (ix x_1 ↑x_2) ↑i / 2)
  simp only [sum_comm (s:=univ) (t:=range MM)]
  --> ⊢ ∑ x ∈ range MM, ∑ y ∈ range MM, ∑ x_1, ∑ x_2, 1 / 2 * (ww x y * ki (ix x ↑x_1) (ix y ↑x_1) ↑x_2) = …
  iterate 4 refine sum_congr rfl fun _ _ => ?_
  --> x✝⁷ : ℕ;  x✝⁶ : x✝⁷ ∈ range MM;  x✝⁵ : ℕ;  x✝⁴ : x✝⁵ ∈ range MM;  x✝³ : Fin 5;  x✝² : x✝³ ∈ univ
  --> x✝¹ : Fin 3;  x✝ : x✝¹ ∈ univ
  --> ⊢ 1 / 2 * (ww x✝⁷ x✝⁵ * ki (ix x✝⁷ ↑x✝³) (ix x✝⁵ ↑x✝³) ↑x✝¹) = ww x✝⁷ x✝⁵ * (ki (ix x✝⁷ ↑x✝³) (ix x✝⁵ ↑x✝³) ↑x✝¹ / 2)
  ring
 rw [← es,← e2,← e3] at u; rw [← es] at s0
 --> s0 : 0 < S 0;  u : (∑ i, ∑ k, 1 / 2 * D i k 0 + V 0) / S 0 < U
 have C : ContinuousAt (fun t => (∑ i,∑ k,1/2*D i k t+V t)/S t) 0 := .div (Continuous.continuousAt (by fun_prop)) cs.continuousAt s0.ne'
 obtain ⟨t,tn,a,b⟩ := ((C.eventually_lt continuousAt_const u).and (continuousAt_const.eventually_lt cs.continuousAt s0)).exists_gt
 --> t : ℝ;  tn : 0 < t;  a : (∑ i, ∑ k, 1 / 2 * D i k t + V t) / S t < U;  b : 0 < S t
 obtain ⟨c,e⟩ : ∃ c : ℝ,c^2=1/S t := ⟨_,sq_sqrt (by positivity)⟩
 refine ⟨fun x => c*cut t x,?_,?_⟩
 swap
 --> ⊢ ((molecule 5 3 nuclei).energy fun x => c * cut t x) < U + nuclearRepulsion nuclei
 · refine lt_of_eq_of_lt (((((Has.sum univ fun i _ => Has.sum univ fun k _ => (d i k t).mul (1/2)).add (v t)).add ((s t).mul (nuclearRepulsion nuclei))).mul (c^2)).to (fun x => ?_) ?_).2 (add_lt_add_of_lt_of_le a le_rfl)
   --> x : X
   --> ⊢ c ^ 2 * (∑ i, ∑ i_1, 1 / 2 * (fderiv ℝ (cut t) x) (ev i i_1) ^ 2 + coulomb nuclei x * cut t x ^ 2 + nuclearRepulsion nuclei * (1 * cut t x ^ 2)) = kinetic (molecule 5 3 nuclei).mass (fun x => c * cut t x) x + (molecule 5 3 nuclei).potential x * (fun x => c * cut t x) x ^ 2
   · simp only [kinetic,molecule,fderiv_const_mul ((cuts t).differentiable (by simp) x),ev,ContinuousLinearMap.smul_apply,smul_eq_mul,Fin.sum_univ_three,Fin.sum_univ_five]; ring
   --> ⊢ c ^ 2 * (∑ i, ∑ i_1, 1 / 2 * D i i_1 t + V t + nuclearRepulsion nuclei * S t) = (∑ i, ∑ k, 1 / 2 * D i k t + V t) / S t + nuclearRepulsion nuclei
   · rw [e]; /-> ⊢ 1 / S t * … = … -/ field_simp
 --> ⊢ (molecule 5 3 nuclei).IsState fun x => c * cut t x
 refine ⟨contDiff_const.mul (cuts t),((chc.comp_smul tn.ne').mul_right (f':=Ps)).mul_left,fun i j n m x => ?_,(((s t).mul (c^2)).to (fun x => by ring) (by rw [e]; field_simp)).2⟩
 --> i j : Fin 5;  n : i ≠ j;  m : ↑i < 3 ↔ ↑j < 3;  x : Fin 5 → Space
 --> ⊢ (fun x => c * cut t x) (x ∘ ⇑(Equiv.swap i j)) = -(fun x => c * cut t x) x
 have : ch (t • (x ∘ Equiv.swap i j))=ch (t • x) := Equiv.prod_comp (Equiv.swap i j) fun l => bu (t • x l)
 simp only [cut,this,P i j n m x]; /-> ⊢ c * (ch (t • x) * -Ps x) = -(c * (ch (t • x) * Ps x)) -/ ring
lemma pauli (F : Facts) : Pauli 3 Ps := by
 intro i j n m x
 --> i j : Fin 5;  n : i ≠ j;  m : ↑i < 3 ↔ ↑j < 3;  x : Fin 5 → Space
 --> ⊢ Ps (x ∘ ⇑(Equiv.swap i j)) = -Ps x
 have H := (((F.1 i i.2 j j.2).resolve_left (by omega)).resolve_left (by omega)).resolve_left (by omega)
 --> H : ∀ a < MM, sw (↑i) (↑j) a < MM ∧ sw (↑i) (↑j) (sw (↑i) (↑j) a) = a ∧ co (sw (↑i) (↑j) a) = -co a ∧ ∀ l < 5, ix (sw (↑i) (↑j) a) l = ix a (if l = ↑i then ↑j else if l = ↑j then ↑i else l)
 simp only [← mem_range (n:=MM)] at H
 --> H : ∀ a ∈ range MM, sw (↑i) (↑j) a ∈ range MM ∧ …
 rw [Ps,Ps,← sum_neg_distrib]
 --> ⊢ ∑ a ∈ range MM, co a * ph a (x ∘ ⇑(Equiv.swap i j)) = ∑ x_1 ∈ range MM, -(co x_1 * ph x_1 x)
 refine sum_nbij' (sw i j) (sw i j) (fun a h => (H a h).1) (fun a h => (H a h).1) (fun a h => (H a h).2.1) (fun a h => (H a h).2.1) fun a h => ?_
 --> a : ℕ;  h : a ∈ range MM
 --> ⊢ co a * ph a (x ∘ ⇑(Equiv.swap i j)) = -(co (sw (↑i) (↑j) a) * ph (sw (↑i) (↑j) a) x)
 rw [(H a h).2.2.1,neg_mul,neg_neg,ph,ph,← Equiv.prod_comp (Equiv.swap i j)]
 --> ⊢ co a * ∏ i_1, ∏ k, gg (pp (ix a ↑((Equiv.swap i j) i_1))) (ce (ix a ↑((Equiv.swap i j) i_1)) ↑k) (((x ∘ ⇑(Equiv.swap i j)) ((Equiv.swap i j) i_1)).ofLp k) = co a * ∏ i_1, ∏ k, gg (pp (ix (sw (↑i) (↑j) a) ↑i_1)) (ce (ix (sw (↑i) (↑j) a) ↑i_1) ↑k) ((x i_1).ofLp k)
 congr 1; refine prod_congr rfl fun l _ => ?_
 --> l : Fin 5;  x✝ : l ∈ univ
 --> ⊢ ∏ k, gg (pp (ix a ↑((Equiv.swap i j) l))) (ce (ix a ↑((Equiv.swap i j) l)) ↑k) (((x ∘ ⇑(Equiv.swap i j)) ((Equiv.swap i j) l)).ofLp k) = ∏ k, gg (pp (ix (sw (↑i) (↑j) a) ↑l)) (ce (ix (sw (↑i) (↑j) a) ↑l) ↑k) ((x l).ofLp k)
 simp only [(H a h).2.2.2 l l.2,Function.comp,Equiv.swap_apply_self]
 --> ⊢ ∏ x_1, gg (pp (ix a ↑((Equiv.swap i j) l))) (ce (ix a ↑((Equiv.swap i j) l)) ↑x_1) ((x l).ofLp x_1) = ∏ x_1, gg (pp (ix a (if ↑l = ↑i then ↑j else if ↑l = ↑j then ↑i else ↑l))) (ce (ix a (if ↑l = ↑i then ↑j else if ↑l = ↑j then ↑i else ↑l)) ↑x_1) ((x l).ofLp x_1)
 simp only [Equiv.swap_apply_def,apply_ite Fin.val,Fin.val_inj]
def gv (f : X → ℝ) (i : Fin 5) (x : X) : Space := WithLp.toLp 2 fun k => fderiv ℝ f x (ev i k)
def nv (e : ℝ) (y : Space) := (√(‖y‖^2+e))⁻¹ • y
lemma nvn (e y) : ‖nv e y‖=mm e ‖y‖ := by simp [nv,mm,norm_smul,abs_of_nonneg (sqrt_nonneg _),div_eq_inv_mul]
lemma m1 {e r} (h : 0≤e) : mm e r≤1 := div_le_one_of_le₀ (le_sqrt_of_sq_le (by linarith)) (sqrt_nonneg _)
lemma aen (i : Fin 5) (c : Space) : ∀ᵐ x : X,0<‖x i-c‖ := by
 filter_upwards [Measure.ae_eval_ne (fun _ : Fin 5 => (volume : Measure Space)) i c] with x h
 exact norm_pos_iff.2 (sub_ne_zero.2 h)
def Q (e : ℝ) (y g : Space) (p : ℝ) := dd e ‖y‖*p^2+2*p*inner ℝ (nv e y) g
section
variable {f : X → ℝ} (s : ContDiff ℝ (⊤:ℕ∞) f) (K : HasCompactSupport f)
include s K
lemma ci {g : X → ℝ} (c : Continuous g) (z : ∀ x,f x=0 → g x=0) : Integrable g := c.integrable_of_hasCompactSupport (K.mono fun x => mt (z x))
lemma qe (i c) {e} (h : 0<e) : Has (fun x => Q e (x i-c) (gv f i x) (f x)) 0 := by
 have cf := s.continuous
 --> cf : Continuous f
 let r := fun x : X => √(‖x i-c‖^2+e)
 have rn (x) : r x≠0 := by positivity
 have r3 (x) : r x^3≠0 := by positivity
 have cr : Continuous r := by fun_prop
 have H (k) : Has (fun x => (x i-c) k/r x*(2*f x*fderiv ℝ f x (ev i k))+(1/r x-(x i-c) k^2/r x^3)*f x^2) 0 := by
  have cd := dco s (ev i k)
  --> cd : Continuous fun x => (fderiv ℝ f x) (ev i k)
  have a : Integrable fun x => (x i-c) k/r x*(2*f x*fderiv ℝ f x (ev i k)) := ci s K (.mul (by fun_prop (disch:=assumption)) (.mul (by fun_prop) cd)) (by simp +contextual)
  have b : Integrable fun x => (1/r x-(x i-c) k^2/r x^3)*f x^2 := ci s K (by fun_prop (disch:=assumption)) (by simp +contextual)
  have d : Integrable fun x => (x i-c) k/r x*f x^2 := ci s K (by fun_prop (disch:=assumption)) (by simp +contextual)
  refine ⟨a.add b,?_⟩
  --> ⊢ ∫ (x : X), … x = 0
  rw [integral_add a b,add_eq_zero_iff_eq_neg]
  --> ⊢ ∫ (a : X), (a i - c).ofLp k / r a * (2 * f a * (fderiv ℝ f a) (ev i k)) = -∫ (a : X), (1 / r a - (a i - c).ofLp k ^ 2 / r a ^ 3) * f a ^ 2
  refine integral_bilinear_hasLineDerivAt_right_eq_neg_left_of_integrable (B:=ContinuousLinearMap.mul ℝ ℝ) (v:=ev i k) (f:=fun x => (x i-c) k/r x) (g:=fun x => f x^2) b a d (fun x _ => ?_) fun x _ => ?_
  --> x : X;  x✝ : x ∈ tsupport fun x => f x ^ 2
  --> ⊢ HasLineDerivAt ℝ (fun x => (x i - c).ofLp k / r x) (1 / r x - (x i - c).ofLp k ^ 2 / r x ^ 3) x (ev i k)
  · have D := ((hasDerivAt_id' (0:ℝ)).const_add (x i k) |>.sub_const (c k)).fun_div (((hasDerivAt_id' (0:ℝ)).smul_const (EuclideanSpace.single k (1:ℝ))).const_add (x i) |>.sub_const c |>.norm_sq |>.add_const e |>.sqrt (by positivity)) (by positivity)
    --> D : HasDerivAt (fun y => ((x i).ofLp k + y - c.ofLp k) / √(‖x i + y • EuclideanSpace.single k 1 - c‖ ^ 2 + e)) ((1 * √(‖x i + 0 • EuclideanSpace.single k 1 - c‖ ^ 2 + e) - ((x i).ofLp k + 0 - c.ofLp k) * (2 * inner ℝ (x i + 0 • EuclideanSpace.single k 1 - c) (1 • EuclideanSpace.single k 1) / (2 * √(‖x i + 0 • EuclideanSpace.single k 1 - c‖ ^ 2 + e)))) / √(‖x i + 0 • EuclideanSpace.single k 1 - c‖ ^ 2 + e) ^ 2) 0
    refine (D.congr_deriv ?_).congr_of_eventuallyEq (.of_forall fun t => by simp [r,ev])
    --> ⊢ (1 * √(‖x i + 0 • EuclideanSpace.single k 1 - c‖ ^ 2 + e) - ((x i).ofLp k + 0 - c.ofLp k) * (2 * inner ℝ (x i + 0 • EuclideanSpace.single k 1 - c) (1 • EuclideanSpace.single k 1) / (2 * √(‖x i + 0 • EuclideanSpace.single k 1 - c‖ ^ 2 + e)))) / √(‖x i + 0 • EuclideanSpace.single k 1 - c‖ ^ 2 + e) ^ 2 = 1 / r x - (x i - c).ofLp k ^ 2 / r x ^ 3
    simp [r,EuclideanSpace.inner_single_right]; /-> ⊢ (√(‖x i - c‖ ^ 2 + e) - ((x i).ofLp k - c.ofLp k) * (2 * ((x i).ofLp k - c.ofLp k) / (2 * √(‖x i - c‖ ^ 2 + e)))) / √(‖x i - c‖ ^ 2 + e) ^ 2 = (√(‖x i - c‖ ^ 2 + e))⁻¹ - ((x i).ofLp k - c.ofLp k) ^ 2 / √(‖x i - c‖ ^ 2 + e) ^ 3 -/ field_simp
  --> x : X;  x✝ : x ∈ tsupport fun x => (x i - c).ofLp k / r x
  --> ⊢ HasLineDerivAt ℝ (fun x => f x ^ 2) (2 * f x * (fderiv ℝ f x) (ev i k)) x (ev i k)
  · simpa using ((s.differentiable (by simp) x).hasFDerivAt.pow 2).hasLineDerivAt (ev i k)
 refine (Has.sum univ fun k _ => H k).to (fun x => ?_) (by simp)
 --> x : X
 --> ⊢ ∑ i_1, ((x i - c).ofLp i_1 / r x * (2 * f x * (fderiv ℝ f x) (ev i i_1)) + (1 / r x - (x i - c).ofLp i_1 ^ 2 / r x ^ 3) * f x ^ 2) = Q e (x i - c) (gv f i x) (f x)
 have E : e=r x^2-∑ k,(x i-c) k^2 := by rw [sq_sqrt (by positivity)]; /-> ⊢ e = ‖x i - c‖ ^ 2 + e - ∑ k, (x i - c).ofLp k ^ 2 -/ simp [EuclideanSpace.norm_sq_eq]
 simp only [Q,dd,nv,show √(‖x i-c‖^2+e)=r x from rfl]
 --> ⊢ ∑ x_1, ((x i - c).ofLp x_1 / r x * (2 * f x * (fderiv ℝ f x) (ev i x_1)) + (1 / r x - (x i - c).ofLp x_1 ^ 2 / r x ^ 3) * f x ^ 2) = (2 / r x + e / r x ^ 3) * f x ^ 2 + 2 * f x * inner ℝ ((r x)⁻¹ • (x i - c)) (gv f i x)
 have n := rn x
 --> n : r x ≠ 0
 generalize r x=R at E n ⊢
 --> R : ℝ;  E : e = R ^ 2 - ∑ k, (x i - c).ofLp k ^ 2;  n : R ≠ 0
 --> ⊢ ∑ x_1, ((x i - c).ofLp x_1 / R * … + (1 / R - (x i - c).ofLp x_1 ^ 2 / R ^ 3) * f x ^ 2) = (2 / R + e / R ^ 3) * f x ^ 2 + 2 * f x * inner ℝ (R⁻¹ • (x i - c)) (gv f i x)
 rw [E]; simp [PiLp.inner_apply,gv,Fin.sum_univ_three]; field_simp; ring
lemma q0 (i c) : Has (fun x => Q 0 (x i-c) (gv f i x) (f x)) 0 := by
 have cf := s.continuous
 --> cf : Continuous f
 have cg : Continuous (gv f i) := (PiLp.continuous_toLp _ _).comp (continuous_pi fun k => dco s _)
 let w := fun x : X => ∏ l,G 1 0 (x l)
 have wn (x) : w x≠0 := by unfold w G gg; /-> ⊢ ∏ l, ∏ k, √(1 / π) * rexp (-1 * ((x l).ofLp k - WithLp.ofLp 0 k) ^ 2) ≠ 0 -/ positivity
 have cw : Continuous fun x => f x^2/w x := .div (by fun_prop) (by unfold w G gg; fun_prop) wn
 obtain ⟨C,h⟩ := cw.bounded_above_of_compact_support (K.mono fun x => mt (by simp +contextual))
 --> C : ℝ;  h : ∀ (x : X), ‖f x ^ 2 / w x‖ ≤ C
 have I : Integrable fun x => f x^2/w x*(1/‖x i-c‖*w x) := (cn (p:=fun _ => 1) (fun _ => one_pos) 0 i c).1.bdd_mul cw.aestronglyMeasurable (.of_forall h)
 have J : Integrable fun x => 3/‖x i-c‖*f x^2+‖2*f x‖*‖gv f i x‖ := Integrable.add ((I.const_mul 3).congr (.of_forall fun x => by have := wn x; dsimp only; field_simp)) (ci s K (by fun_prop) (by simp +contextual))
 have M (e) : AEStronglyMeasurable (fun x => Q e (x i-c) (gv f i x) (f x)) volume := Measurable.aestronglyMeasurable (by unfold Q dd nv; /-> e : ℝ  ⊢ Measurable fun x => (2 / √(‖x i - c‖ ^ 2 + e) + e / √(‖x i - c‖ ^ 2 + e) ^ 3) * f x ^ 2 + 2 * f x * inner ℝ ((√(‖x i - c‖ ^ 2 + e))⁻¹ • (x i - c)) (gv f i x) -/ fun_prop)
 have B (e) (h : 0≤e) : ∀ᵐ x : X,‖Q e (x i-c) (gv f i x) (f x)‖≤3/‖x i-c‖*f x^2+‖2*f x‖*‖gv f i x‖ := by
  filter_upwards [aen i c] with x p
  --> x : X;  p : 0 < ‖x i - c‖
  apply norm_add_le_of_le
  --> ⊢ ‖dd e ‖x i - c‖ * f x ^ 2‖ ≤ 3 / ‖x i - c‖ * f x ^ 2
  · rw [dd,norm_of_nonneg (by positivity)]; gcongr
    --> ⊢ 2 / √(‖x i - c‖ ^ 2 + e) + e / √(‖x i - c‖ ^ 2 + e) ^ 3 ≤ 3 / ‖x i - c‖
    generalize ‖x i-c‖=r at p
    --> r : ℝ;  p : 0 < r  ⊢ 2 / √(r ^ 2 + e) + e / √(r ^ 2 + e) ^ 3 ≤ 3 / r
    calc _ ≤ 2/√(r^2+e)+√(r^2+e)^2/√(r^2+e)^3 := by gcongr; rw [sq_sqrt (by positivity)]; /-> ⊢ e ≤ r ^ 2 + e -/ nlinarith
     _ = 3/√(r^2+e) := by field_simp; /-> ⊢ 2 + 1 = 3 -/ ring
     _ ≤ _ := by gcongr; /-> ⊢ r ≤ √(r ^ 2 + e) -/ exact le_sqrt_of_sq_le (by linarith)
  --> ⊢ ‖2 * f x * inner ℝ (nv e (x i - c)) (gv f i x)‖ ≤ ‖2 * f x‖ * ‖gv f i x‖
  · rw [norm_mul]; gcongr
    --> ⊢ ‖inner ℝ (nv e (x i - c)) (gv f i x)‖ ≤ ‖gv f i x‖
    exact (norm_inner_le_norm _ _).trans (mul_le_of_le_one_left (norm_nonneg _) (by rw [nvn]; /-> ⊢ mm e ‖x i - c‖ ≤ 1 -/ exact m1 h))
 refine ⟨J.mono' (M 0) (B 0 le_rfl),tendsto_nhds_unique (tendsto_integral_filter_of_dominated_convergence (l:=𝓝[>] (0:ℝ)) _ (.of_forall M) (eventually_nhdsWithin_of_forall fun e h => B e (le_of_lt h)) J ?_) (tendsto_const_nhds.congr' (eventually_nhdsWithin_of_forall fun e h => (qe s K i c h).2.symm))⟩
 --> ⊢ ∀ᵐ (a : X), Tendsto (fun n => Q n (a i - c) (gv f i a) (f a)) (𝓝[>] 0) (𝓝 (Q 0 (a i - c) (gv f i a) (f a)))
 filter_upwards [aen i c] with x p
 --> x : X;  p : 0 < ‖x i - c‖
 --> ⊢ Tendsto (fun n => Q n (x i - c) (gv f i x) (f x)) (𝓝[>] 0) (𝓝 (Q 0 (x i - c) (gv f i x) (f x)))
 have : ContinuousAt (fun e => Q e (x i-c) (gv f i x) (f x)) 0 := by unfold Q dd nv; /-> ⊢ ContinuousAt (fun e => (2 / √(‖x i - c‖ ^ 2 + e) + e / √(‖x i - c‖ ^ 2 + e) ^ 3) * f x ^ 2 + 2 * f x * inner ℝ ((√(‖x i - c‖ ^ 2 + e))⁻¹ • (x i - c)) (gv f i x)) 0 -/ fun_prop (disch:=positivity)
 exact this.continuousWithinAt
end
lemma mmo {e l r} (h : 0<e) (a : 0≤l) (b : l≤r) : mm e l≤ mm e r := by
 have := a.trans b
 unfold mm
 apply le_of_sq_le_sq _ (by positivity)
 rw [div_pow,div_pow,sq_sqrt (by positivity),sq_sqrt (by positivity),div_le_div_iff₀ (by positivity) (by positivity)]
 have : l^2≤r^2 := by gcongr
 nlinarith
lemma dmo {e l r} (h : 0<e) (a : 0≤l) (b : l≤r) : dd e r≤dd e l := by unfold dd; /-> ⊢ 2 / √(r ^ 2 + e) + e / √(r ^ 2 + e) ^ 3 ≤ 2 / √(l ^ 2 + e) + e / √(l ^ 2 + e) ^ 3 -/ gcongr
lemma dep (t) : 0<de t := by unfold de; /-> ⊢ 0 < if t = 0 then 0.24098189 else if t = 1 then 0.14720669 else if t = 2 then 0.11563852 else 1.0 -/ split_ifs <;> norm_num
lemma epp (t) : 0<ep t := by unfold ep; /-> ⊢ 0 < 1e-2 * 2.0 ^ t -/ positivity
lemma fmo {u d f a b c U D F A B C} (h : u≤U) (k : D≤d) (z : 0≤F) (l : F≤f) (x : 0≤a ∧ a≤A) (y : 0≤b ∧ b≤B) (w : 0≤c ∧ c≤C) : fin u d f a b c≤fin U D F A B C := by
 have : (F+(1-mm (de 0) A)+(1-mm (de 1) B)+(1-mm (de 2) C))^2≤(f+(1-mm (de 0) a)+(1-mm (de 1) b)+(1-mm (de 2) c))^2 := pow_le_pow_left₀ (by linarith [m1 (r:=A) (dep 0).le,m1 (r:=B) (dep 1).le,m1 (r:=C) (dep 2).le]) (by linarith [mmo (dep 0) x.1 x.2,mmo (dep 1) y.1 y.2,mmo (dep 2) w.1 w.2]) 2
 unfold Numerics.fin; /-> ⊢ 4 * u - (d + dd (de 0) a + dd (de 1) b + dd (de 2) c + (f + (1 - mm (de 0) a) + (1 - mm (de 1) b) + (1 - mm (de 2) c)) ^ 2) / 2 ≤ 4 * U - (D + dd (de 0) A + dd (de 1) B + dd (de 2) C + (F + (1 - mm (de 0) A) + (1 - mm (de 1) B) + (1 - mm (de 2) C)) ^ 2) / 2 -/ linarith [dmo (dep 0) x.1 x.2,dmo (dep 1) y.1 y.2,dmo (dep 2) w.1 w.2]
lemma radial (F : Facts) {r a b c} (p : 0≤r) (x : |r-RR 0|≤a) (y : |r-RR 1|≤b) (z : |r-RR 2|≤c) : LL≤fin (uu r) (∑ t∈range 14,cf t*dd (ep t) r) |5-∑ t∈range 14,cf t*mm (ep t) r| a b c := by
 have mx {c l x h : ℝ} (a : l≤x) (b : x≤h) : c*x≤ max (c*l) (c*h) := by
  rcases le_total 0 c with k|k
  --> k : 0 ≤ c
  exacts [le_max_of_le_right (by nlinarith),le_max_of_le_left (by nlinarith)]
 have ab {l x h : ℕ → ℝ} (a : ∀ t,l t≤x t) (b : ∀ t,x t≤h t) : |5-∑ t∈range 14,cf t*x t|≤|5-∑ t∈range 14,cf t*l t|+∑ t∈range 14,|cf t| *(h t-l t) := by
  rw [← sub_sub_sub_cancel_right 5 (∑ t∈range 14,cf t*x t) (∑ t∈range 14,cf t*l t),← sum_sub_distrib]
  --> ⊢ |5 - ∑ t ∈ range 14, cf t * l t - ∑ x_1 ∈ range 14, (cf x_1 * x x_1 - cf x_1 * l x_1)| ≤ …
  refine (abs_sub _ _).trans (add_le_add le_rfl ((abs_sum_le_sum_abs _ _).trans (sum_le_sum fun t _ => ?_)))
  --> t : ℕ;  x✝ : t ∈ range 14  ⊢ |cf t * x t - cf t * l t| ≤ |cf t| * (h t - l t)
  rw [← mul_sub,abs_mul,abs_of_nonneg (sub_nonneg.2 (a t))]; gcongr; /-> ⊢ x t ≤ h t -/ exact b t
 have gp (j) : 0≤gr j := by unfold gr; /-> ⊢ 0 ≤ (↑j / 1000000) ^ 4 -/ positivity
 have cov (n) : gr n≤r ∨ ∃ j<n,gr j≤r ∧ r≤gr (j+1) := by
  induction n with
  --> ⊢ gr 0 ≤ r ∨ ∃ j < 0, gr j ≤ r ∧ r ≤ gr (j + 1)
  | zero => left; /-> ⊢ gr 0 ≤ r -/ simpa [gr]
  | succ n h =>
   --> h : gr n ≤ r ∨ ∃ j < n, gr j ≤ r ∧ r ≤ gr (j + 1)
   --> ⊢ gr (n + 1) ≤ r ∨ ∃ j < n + 1, gr j ≤ r ∧ r ≤ gr (j + 1)
   rcases h with h|⟨j,a,b⟩
   --> h : gr n ≤ r
   · exact (le_total _ _).imp_right fun k => ⟨n,by omega,h,k⟩
   --> x : |r - RR 0| ≤ a✝;  y : |r - RR 1| ≤ b✝;  j : ℕ;  a : j < n;  b : gr j ≤ r ∧ r ≤ gr (j + 1)
   · exact .inr ⟨j,by omega,b⟩
 rcases cov 7000000 with l|⟨j,n,l,h⟩
 --> l : gr 7000000 ≤ r
 · have g {R a} (x : |r-R|≤a) : 0≤ max 0 (gr 7000000-R) ∧ max 0 (gr 7000000-R)≤a := by
    obtain ⟨_,_⟩ := abs_le.1 x
    --> left✝ : -a ≤ r - R;  right✝ : r - R ≤ a
    refine ⟨le_max_left _ _,max_le ?_ ?_⟩ <;> linarith
   exact F.2.2.2.2.1.trans (fmo (le_max_right _ _) (sum_le_sum fun t _ => mx (by have := epp t; unfold dd; positivity) (dmo (epp t) (gp _) l)) (abs_nonneg _) (ab (fun t => mmo (epp t) (gp _) l) fun t => m1 (epp t).le) (g x) (g y) (g z))
 --> j : ℕ;  n : j < 7000000;  l : gr j ≤ r;  h : r ≤ gr (j + 1)
 · have g {t a} (x : |r-RR t|≤a) : 0≤gap t (gr j) (gr (j+1)) ∧ gap t (gr j) (gr (j+1))≤a := by
    obtain ⟨_,_⟩ := abs_le.1 x
    --> left✝ : -a ≤ r - RR t;  right✝ : r - RR t ≤ a
    refine ⟨le_max_left _ _,max_le ?_ (max_le ?_ ?_)⟩ <;> linarith
   exact (F.2.2.2.1 j n).trans (fmo (by unfold uu; gcongr) (sum_le_sum fun t _ => mx (dmo (epp t) p h) (dmo (epp t) (gp _) l)) (abs_nonneg _) (ab (fun t => mmo (epp t) (gp _) l) fun t => mmo (epp t) p h) (g x) (g y) (g z))
def nB : Space := !₂[0.286,0.973,0]
def n0 : Space := !₂[-1.444,0.214,0]
def n1 : Space := !₂[-0.65,-1.747,0]
def n2 : Space := !₂[0.665,-3.333,0]
def QQ (y g : Space) (p : ℝ) := 5*Q 0 (y-nB) g p-∑ t∈range 14,cf t*Q (ep t) (y-nB) g p+(Q 0 (y-n0) g p-Q (de 0) (y-n0) g p)+(Q 0 (y-n1) g p-Q (de 1) (y-n1) g p)+(Q 0 (y-n2) g p-Q (de 2) (y-n2) g p)
def VN (y : Space) := 5/‖y-nB‖+(1/‖y-n0‖+(1/‖y-n1‖+(1/‖y-n2‖+0)))
lemma point (F : Facts) (y g p) : LL*p^2-1/2*QQ y g p≤‖g‖^2/2+(4*uu ‖y-nB‖-VN y)*p^2 := by
 have tr (n t) (h : ‖n-nB‖=RR t) : |‖y-nB‖-RR t|≤‖y-n‖ := by simpa [h] using abs_norm_sub_norm_le (y-nB) (n-nB)
 have ds : ‖n0-nB‖=RR 0 ∧ ‖n1-nB‖=RR 1 ∧ ‖n2-nB‖=RR 2 := by
  refine ⟨?_,?_,?_⟩ <;> rw [EuclideanSpace.norm_eq,RR] <;> congr 1 <;> simp [Fin.sum_univ_three,n0,n1,n2,nB] <;> norm_num
 have R := radial F (norm_nonneg _) (tr _ _ ds.1) (tr _ _ ds.2.1) (tr _ _ ds.2.2)
 --> R : LL ≤ fin (uu ‖y - nB‖) (∑ t ∈ range 14, cf t * dd (ep t) ‖y - nB‖) |5 - ∑ t ∈ range 14, cf t * mm (ep t) ‖y - nB‖| ‖y - n0‖ ‖y - n1‖ ‖y - n2‖
 have ns (a : ℝ) (z : Space) : ‖a • z‖=|a*‖z‖| := by simp [norm_smul]
 have H (t z) : ‖nv 0 z-nv (de t) z‖≤1-mm (de t) ‖z‖ := by
  by_cases h : z=0
  --> h : z = 0
  · simp [h,nv,mm]
  --> h : ¬z = 0
  rw [nv,nv,← sub_smul,ns,← abs_of_nonneg (sub_nonneg.2 (m1 (dep t).le))]
  --> ⊢ |((√(‖z‖ ^ 2 + 0))⁻¹ - (√(‖z‖ ^ 2 + de t))⁻¹) * ‖z‖| ≤ |1 - mm (de t) ‖z‖|
  simp [-abs_mul,sub_mul,h,mm,div_eq_inv_mul]
 have B (z) : ‖(5:ℝ) • nv 0 z-∑ t∈range 14,cf t • nv (ep t) z‖≤|5-∑ t∈range 14,cf t*mm (ep t) ‖z‖| := by
  by_cases h : z=0
  --> h : z = 0
  · simp [h,nv]
  --> h : ¬z = 0
  simp only [nv,smul_smul,← sum_smul,← sub_smul,ns]
  --> ⊢ |(5 * (√(‖z‖ ^ 2 + 0))⁻¹ - ∑ i ∈ range 14, cf i * (√(‖z‖ ^ 2 + ep i))⁻¹) * ‖z‖| ≤ …
  simp [-abs_mul,sub_mul,sum_mul,mul_assoc,h,mm,div_eq_inv_mul]
 have N := norm_add_le_of_le (norm_add_le_of_le (norm_add_le_of_le (B (y-nB)) (H 0 (y-n0))) (H 1 (y-n1))) (H 2 (y-n2))
 --> N : ‖5 • nv 0 (y - nB) - ∑ t ∈ range 14, cf t • nv (ep t) (y - nB) + (nv 0 (y - n0) - nv (de 0) (y - n0)) + (nv 0 (y - n1) - nv (de 1) (y - n1)) + (nv 0 (y - n2) - nv (de 2) (y - n2))‖ ≤ |5 - ∑ t ∈ range 14, cf t * mm (ep t) ‖y - nB‖| + (1 - mm (de 0) ‖y - n0‖) + (1 - mm (de 1) ‖y - n1‖) + (1 - mm (de 2) ‖y - n2‖)
 have S {v : Space} {b} (h : ‖v‖≤b) : 0≤p^2*b^2+2*p*inner ℝ v g+‖g‖^2 := by
  have a := sq_nonneg ‖p • v+g‖
  --> a : 0 ≤ ‖p • v + g‖ ^ 2
  rw [norm_add_sq_real,ns,sq_abs,real_inner_smul_left] at a
  --> a : 0 ≤ (p * ‖v‖) ^ 2 + 2 * (p * inner ℝ v g) + ‖g‖ ^ 2
  have : p^2*‖v‖^2≤p^2*b^2 := by gcongr
  linarith
 have T := S N
 --> T : 0 ≤ p ^ 2 * (|5 - ∑ t ∈ range 14, cf t * mm (ep t) ‖y - nB‖| + (1 - mm (de 0) ‖y - n0‖) + (1 - mm (de 1) ‖y - n1‖) + (1 - mm (de 2) ‖y - n2‖)) ^ 2 + 2 * p * inner ℝ (5 • nv 0 (y - nB) - ∑ t ∈ range 14, cf t • nv (ep t) (y - nB) + (nv 0 (y - n0) - nv (de 0) (y - n0)) + (nv 0 (y - n1) - nv (de 1) (y - n1)) + (nv 0 (y - n2) - nv (de 2) (y - n2))) g + ‖g‖ ^ 2
 have U := mul_le_mul_of_nonneg_right R (sq_nonneg p)
 --> U : LL * p ^ 2 ≤ fin (uu ‖y - nB‖) (∑ t ∈ range 14, cf t * dd (ep t) ‖y - nB‖) |5 - ∑ t ∈ range 14, cf t * mm (ep t) ‖y - nB‖| ‖y - n0‖ ‖y - n1‖ ‖y - n2‖ * p ^ 2
 have d0 (z : Space) : dd 0 ‖z‖=2/‖z‖ := by simp [dd]
 simp only [QQ,Q,VN,d0,Numerics.fin,sum_range_succ,sum_range_zero,inner_add_left,inner_sub_left,real_inner_smul_left,inner_zero_left] at T U ⊢
 linear_combination U+T/2
lemma pair (x y : Space) (h : 0<‖x-y‖) : uu ‖x-nB‖+uu ‖y-nB‖≤1/‖x-y‖ := by
 have t := norm_sub_le (x-nB) (y-nB)
 --> t : ‖x - nB - (y - nB)‖ ≤ ‖x - nB‖ + ‖y - nB‖
 rw [sub_sub_sub_cancel_right] at t
 --> t : ‖x - y‖ ≤ ‖x - nB‖ + ‖y - nB‖
 have a : 2*aa-aa^2*‖x-y‖≤1/‖x-y‖ := by rw [le_div_iff₀ h]; /-> ⊢ (2 * aa - aa ^ 2 * ‖x - y‖) * ‖x - y‖ ≤ 1 -/ nlinarith [sq_nonneg (aa*‖x-y‖-1)]
 have b := one_div_pos.2 h
 --> b : 0 < 1 / ‖x - y‖
 simp only [uu,max_def]; /-> ⊢ ((if aa - aa ^ 2 * ‖x - nB‖ ≤ -aa then -aa else aa - aa ^ 2 * ‖x - nB‖) + if aa - aa ^ 2 * ‖y - nB‖ ≤ -aa then -aa else aa - aa ^ 2 * ‖y - nB‖) ≤ 1 / ‖x - y‖ -/ split_ifs <;> unfold aa at * <;> linarith [norm_nonneg (x-nB),norm_nonneg (y-nB)]
lemma aee (i j : Fin 5) : ∀ᵐ x : X,j≠i → 0<‖x i-x j‖ := by
 rw [eventually_imp_distrib_left]; intro h
 --> h : j ≠ i  ⊢ ∀ᵐ (x : X), 0 < ‖x i - x j‖
 let L : X →ₗ[ℝ] Space := LinearMap.proj (R:=ℝ) (φ:=fun _ : Fin 5 => Space) i-LinearMap.proj (R:=ℝ) (φ:=fun _ : Fin 5 => Space) j
 have := Measure.addHaar_submodule (volume : Measure X) (LinearMap.ker L) fun e => by
  --> e : L.ker = ⊤  ⊢ False
  have : ev i 0∈LinearMap.ker L := by rw [e]; /-> ⊢ ev i 0 ∈ ⊤ -/ trivial
  simp [L,ev,h] at this
 --> this : volume ↑L.ker = 0
 filter_upwards [compl_mem_ae_iff.2 this] with x h
 --> x : X;  h : x ∈ (↑L.ker)ᶜ
 exact norm_pos_iff.2 h
lemma lower (F : Facts) (f) (h : (molecule 5 3 nuclei).IsState f) : min 0 (5*LL+nuclearRepulsion nuclei)≤(molecule 5 3 nuclei).energy f := by
 obtain ⟨s,K,-,n⟩ := h
 --> s : ContDiff ℝ (↑⊤) f;  K : HasCompactSupport f;  n : ∫ (x : Fin 5 → Space), f x ^ 2 = 1
 by_cases z : (molecule 5 3 nuclei).energy f=0
 --> z : (molecule 5 3 nuclei).energy f = 0
 · simp [z]
 --> z : ¬(molecule 5 3 nuclei).energy f = 0
 have H (i c t) := (q0 s K i c).sub (qe s K i c (dep t))
 --> H : ∀ (i : Fin 5) (c : Space) (t : ℕ), Has (fun x => Q 0 (x i - c) (gv f i x) (f x) - Q (de t) (x i - c) (gv f i x) (f x)) (0 - 0)
 have q (i) : Has (fun x => QQ (x i) (gv f i x) (f x)) 0 := ((((((q0 s K i nB).mul 5).sub (Has.sum (range 14) fun t _ => (qe s K i nB (epp t)).mul (cf t))).add (H i n0 0)).add (H i n1 1)).add (H i n2 2)).to (fun _ => rfl) (by simp)
 have T := (Has.mul ⟨integrable_of_integral_eq_one n,n⟩ (5*LL+nuclearRepulsion nuclei)).sub ((Has.sum univ fun i _ => q i).mul (1/2))
 --> T : Has (fun x => (5 * LL + nuclearRepulsion nuclei) * f x ^ 2 - 1 / 2 * ∑ i, QQ (x i) (gv f i x) (f x)) ((5 * LL + nuclearRepulsion nuclei) * 1 - 1 / 2 * ∑ i, 0)
 refine min_le_of_right_le (le_trans (by rw [T.2]; simp) (integral_mono_ae T.1 (.of_integral_ne_zero z) ?_))
 --> ⊢ (fun x => (5 * LL + nuclearRepulsion nuclei) * f x ^ 2 - 1 / 2 * ∑ i, QQ (x i) (gv f i x) (f x)) ≤ᵐ[volume] fun x => kinetic (molecule 5 3 nuclei).mass f x + (molecule 5 3 nuclei).potential x * f x ^ 2
 filter_upwards [ae_all_iff.2 fun i => ae_all_iff.2 (aee i)] with x h
 --> x : Fin 5 → Space;  h : ∀ (i i_1 : Fin 5), i_1 ≠ i → 0 < ‖x i - x i_1‖
 --> ⊢ (5 * LL + nuclearRepulsion nuclei) * f x ^ 2 - 1 / 2 * ∑ i, QQ (x i) (gv f i x) (f x) ≤ kinetic (molecule 5 3 nuclei).mass f x + (molecule 5 3 nuclei).potential x * f x ^ 2
 have a := sum_le_sum (s:=univ) fun i _ => point F (x i) (gv f i x) (f x)
 --> a : ∑ i, (LL * f x ^ 2 - 1 / 2 * QQ (x i) (gv f i x) (f x)) ≤ ∑ i, (‖gv f i x‖ ^ 2 / 2 + (4 * uu ‖x i - nB‖ - VN (x i)) * f x ^ 2)
 have b : ∑ i,(∑ j∈Iio i,(uu ‖x i-nB‖+uu ‖x j-nB‖)-VN (x i))≤coulomb nuclei x := sum_le_sum fun i _ => sub_le_sub (sum_le_sum fun j m => pair _ _ (h i j (mem_Iio.1 m).ne)) le_rfl
 have k : kinetic (fun _ => 1) f x=∑ i,‖gv f i x‖^2/2 := by simp [kinetic,gv,ev,EuclideanSpace.norm_sq_eq,sum_div]
 --> k : kinetic (fun x => 1) f x = ∑ i, ‖gv f i x‖ ^ 2 / 2
 simp only [← filter_gt_eq_Iio,sum_filter,Fin.sum_univ_five,Fin.reduceLT,if_true,if_false] at b
 simp only [molecule,k,Fin.sum_univ_five] at a ⊢
 --> ⊢ … - 1 / 2 * (QQ (x 0) (gv f 0 x) (f x) + QQ (x 1) (gv f 1 x) (f x) + QQ (x 2) (gv f 2 x) (f x) + QQ (x 3) (gv f 3 x) (f x) + QQ (x 4) (gv f 4 x) (f x)) ≤ ‖gv f 0 x‖ ^ 2 / 2 + ‖gv f 1 x‖ ^ 2 / 2 + ‖gv f 2 x‖ ^ 2 / 2 + ‖gv f 3 x‖ ^ 2 / 2 + ‖gv f 4 x‖ ^ 2 / 2 + (coulomb nuclei x + nuclearRepulsion nuclei) * f x ^ 2
 linarith [mul_le_mul_of_nonneg_right b (sq_nonneg (f x))]
lemma nrb : 6.7418≤nuclearRepulsion nuclei ∧ nuclearRepulsion nuclei≤6.7421 := by
 have B (z : Space) (a : ℝ) (h : 0<a ∧ a^2≤‖z‖^2 ∧ ‖z‖^2≤(a+0.00002)^2) : 1/(a+0.00002)≤1/‖z‖ ∧ 1/‖z‖≤1/a := by
  have l := le_of_sq_le_sq h.2.1 (norm_nonneg _)
  --> l : a ≤ ‖z‖
  exact ⟨one_div_le_one_div_of_le (h.1.trans_le l) (le_of_sq_le_sq h.2.2 (by linarith)),one_div_le_one_div_of_le h.1 l⟩
 have E : nuclearRepulsion nuclei=5*(1/‖nB-n0‖+1/‖nB-n1‖+1/‖nB-n2‖)+1/‖n0-n1‖+1/‖n0-n2‖+1/‖n1-n2‖ := by simp [nuclearRepulsion,nuclei,nB,n0,n1,n2]; ring
 have h01 := B (nB-n0) 1.889165 (by simp [EuclideanSpace.norm_sq_eq,Fin.sum_univ_three,nB,n0,n1,n2]; /-> ⊢ 0 < 1.889165 ∧ 1.889165 ^ 2 ≤ (0.286 + 1.444) ^ 2 + (0.973 - 0.214) ^ 2 ∧ (0.286 + 1.444) ^ 2 + (0.973 - 0.214) ^ 2 ≤ (1.889165 + 2e-5) ^ 2 -/ norm_num)
 --> h01 : 1 / (1.889165 + 2e-5) ≤ 1 / ‖nB - n0‖ ∧ 1 / ‖nB - n0‖ ≤ 1 / 1.889165
 have h02 := B (nB-n1) 2.876532 (by simp [EuclideanSpace.norm_sq_eq,Fin.sum_univ_three,nB,n0,n1,n2]; /-> ⊢ 0 < 2.876532 ∧ 2.876532 ^ 2 ≤ (0.286 + 0.65) ^ 2 + (0.973 + 1.747) ^ 2 ∧ (0.286 + 0.65) ^ 2 + (0.973 + 1.747) ^ 2 ≤ (2.876532 + 2e-5) ^ 2 -/ norm_num)
 --> h02 : 1 / (2.876532 + 2e-5) ≤ 1 / ‖nB - n1‖ ∧ 1 / ‖nB - n1‖ ≤ 1 / 2.876532
 have h03 := B (nB-n2) 4.322637 (by simp [EuclideanSpace.norm_sq_eq,Fin.sum_univ_three,nB,n0,n1,n2]; /-> ⊢ 0 < 4.322637 ∧ 4.322637 ^ 2 ≤ (0.286 - 0.665) ^ 2 + (0.973 + 3.333) ^ 2 ∧ (0.286 - 0.665) ^ 2 + (0.973 + 3.333) ^ 2 ≤ (4.322637 + 2e-5) ^ 2 -/ norm_num)
 --> h03 : 1 / (4.322637 + 2e-5) ≤ 1 / ‖nB - n2‖ ∧ 1 / ‖nB - n2‖ ≤ 1 / 4.322637
 have h12 := B (n0-n1) 2.115636 (by simp [EuclideanSpace.norm_sq_eq,Fin.sum_univ_three,nB,n0,n1,n2]; /-> ⊢ 0 < 2.115636 ∧ 2.115636 ^ 2 ≤ (-1.444 + 0.65) ^ 2 + (0.214 + 1.747) ^ 2 ∧ (-1.444 + 0.65) ^ 2 + (0.214 + 1.747) ^ 2 ≤ (2.115636 + 2e-5) ^ 2 -/ norm_num)
 --> h12 : 1 / (2.115636 + 2e-5) ≤ 1 / ‖n0 - n1‖ ∧ 1 / ‖n0 - n1‖ ≤ 1 / 2.115636
 have h13 := B (n0-n2) 4.126622 (by simp [EuclideanSpace.norm_sq_eq,Fin.sum_univ_three,nB,n0,n1,n2]; /-> ⊢ 0 < 4.126622 ∧ 4.126622 ^ 2 ≤ (-1.444 - 0.665) ^ 2 + (0.214 + 3.333) ^ 2 ∧ (-1.444 - 0.665) ^ 2 + (0.214 + 3.333) ^ 2 ≤ (4.126622 + 2e-5) ^ 2 -/ norm_num)
 --> h13 : 1 / (4.126622 + 2e-5) ≤ 1 / ‖n0 - n2‖ ∧ 1 / ‖n0 - n2‖ ≤ 1 / 4.126622
 have h23 := B (n1-n2) 2.060238 (by simp [EuclideanSpace.norm_sq_eq,Fin.sum_univ_three,nB,n0,n1,n2]; /-> ⊢ 0 < 2.060238 ∧ 2.060238 ^ 2 ≤ (-0.65 - 0.665) ^ 2 + (-1.747 + 3.333) ^ 2 ∧ (-0.65 - 0.665) ^ 2 + (-1.747 + 3.333) ^ 2 ≤ (2.060238 + 2e-5) ^ 2 -/ norm_num)
 --> h23 : 1 / (2.060238 + 2e-5) ≤ 1 / ‖n1 - n2‖ ∧ 1 / ‖n1 - n2‖ ≤ 1 / 2.060238
 constructor <;> linarith
theorem main : Facts → Claim (-50.6692) ∧ ¬Claim (-23.9630) := by
 intro F
 --> F : Facts
 obtain ⟨f,s,e⟩ := upper (pauli F) F.2.1 F.2.2.1
 --> f : (Fin 5 → Space) → ℝ;  s : (molecule 5 3 nuclei).IsState f
 --> e : (molecule 5 3 nuclei).energy f < -30.7051 + nuclearRepulsion nuclei
 have L : (-50.6692:ℝ)∈lowerBounds ((molecule 5 3 nuclei).energy '' {f | (molecule 5 3 nuclei).IsState f}) := by
  rintro _ ⟨g,h,rfl⟩
  --> g : (Fin 5 → Space) → ℝ;  h : g ∈ {f | (molecule 5 3 nuclei).IsState f}
  --> ⊢ -50.6692 ≤ (molecule 5 3 nuclei).energy g
  exact (le_min (by norm_num) (by unfold LL; linarith [nrb.1])).trans (lower F g h)
 refine ⟨le_csInf ⟨_,f,s,rfl⟩ L,fun h => ?_⟩
 --> h : Claim (-23.9630)  ⊢ False
 have := le_trans h (csInf_le ⟨_,L⟩ ⟨f,s,rfl⟩)
 --> this : -23.9630 ≤ (molecule 5 3 nuclei).energy f
 linarith [nrb.2]
```
